# Energy of the cluster BeLiH₄⁻: bounds proved in Lean

## Problem

I want rigorous lower and upper bounds on the ground-state energy of the cluster BeLiH₄⁻, in hartree. It has 12 electrons, whose total spin is free. The Hamiltonian is the nonrelativistic Coulomb one, with fixed point nuclei, and the energy includes their repulsion. The Lean file below gives their positions in bohr.

## Result

The exact value is between -35.526410 and -24.398105. The bounds differ by 31% of the size of the lower one.

## The claim in Lean 4

```lean
import Mathlib

open MeasureTheory

abbrev Space := EuclideanSpace ℝ (Fin 3)

/-- `N` quantum particles: their masses, their potential energy, and a condition on their wave function. -/
structure Particles (N : ℕ) where
  mass : Fin N → ℝ
  potential : (Fin N → Space) → ℝ
  Allowed : ((Fin N → Space) → ℝ) → Prop

def Particles.IsState {N : ℕ} (S : Particles N) (ψ : (Fin N → Space) → ℝ) : Prop :=
  ContDiff ℝ (⊤ : ℕ∞) ψ ∧ HasCompactSupport ψ ∧ S.Allowed ψ ∧ ∫ x, ψ x ^ 2 = 1

noncomputable def kinetic {N : ℕ} (mass : Fin N → ℝ) (ψ : (Fin N → Space) → ℝ)
    (x : Fin N → Space) : ℝ :=
  ∑ i, ∑ k, fderiv ℝ ψ x (Pi.single i (EuclideanSpace.single k 1)) ^ 2 / (2 * mass i)

noncomputable def Particles.energy {N : ℕ} (S : Particles N) (ψ : (Fin N → Space) → ℝ) : ℝ :=
  ∫ x, (kinetic S.mass ψ x + S.potential x * ψ x ^ 2)

noncomputable def Particles.groundEnergy {N : ℕ} (S : Particles N) : ℝ :=
  sInf (S.energy '' {ψ | S.IsState ψ})

/-- The Pauli principle for electrons, of which the first `up` have spin up and the rest spin down. -/
def Pauli {N : ℕ} (up : ℕ) (ψ : (Fin N → Space) → ℝ) : Prop :=
  ∀ i j : Fin N, i ≠ j → (i.val < up ↔ j.val < up) → ∀ x, ψ (x ∘ Equiv.swap i j) = -ψ x

/-- The Coulomb energy of electrons at `x`, among nuclei given as (charge, position). -/
noncomputable def coulomb {N : ℕ} (nuclei : List (ℝ × Space)) (x : Fin N → Space) : ℝ :=
  ∑ i, ((∑ j ∈ Finset.Iio i, 1 / ‖x i - x j‖) - (nuclei.map fun n => n.1 / ‖x i - n.2‖).sum)

/-- The Coulomb repulsion of the nuclei, with each pair counted once. -/
noncomputable def nuclearRepulsion : List (ℝ × Space) → ℝ
  | [] => 0
  | n :: rest => (rest.map fun m => n.1 * m.1 / ‖n.2 - m.2‖).sum + nuclearRepulsion rest

/-- `N` electrons, `up` of them with spin up, among fixed nuclei. -/
noncomputable def molecule (N up : ℕ) (nuclei : List (ℝ × Space)) : Particles N where
  mass _ := 1
  potential x := coulomb nuclei x + nuclearRepulsion nuclei
  Allowed := Pauli up

/-- The same particles, with a further condition on their wave function. -/
def Particles.restrict {N : ℕ} (S : Particles N) (P : ((Fin N → Space) → ℝ) → Prop) : Particles N :=
  { S with Allowed := fun ψ => S.Allowed ψ ∧ P ψ }

/-- The same particles, with `V` added to their potential energy. -/
def Particles.perturb {N : ℕ} (S : Particles N) (V : (Fin N → Space) → ℝ) : Particles N :=
  { S with potential := fun x => S.potential x + V x }

/-- The energy levels, by the min-max principle. They are counted from 0, with multiplicity. -/
noncomputable def Particles.level {N : ℕ} (S : Particles N) (k : ℕ) : ℝ :=
  sInf {E | ∃ ψ : Fin (k + 1) → (Fin N → Space) → ℝ, ∀ c : Fin (k + 1) → ℝ, ∑ a, c a ^ 2 = 1 →
    S.IsState (∑ a, c a • ψ a) ∧ S.energy (∑ a, c a • ψ a) ≤ E}

noncomputable def mean {N : ℕ} (f ψ : (Fin N → Space) → ℝ) : ℝ :=
  ∫ x, f x * ψ x ^ 2

/-- The value of `A` in the ground state, or its least value if there are several: the lower limit of
`A ψ` as the energy of `ψ` tends to the lowest. -/
noncomputable def Particles.groundValue {N : ℕ} (S : Particles N) (A : ((Fin N → Space) → ℝ) → ℝ) : ℝ :=
  sSup {a | ∃ ε > 0, ∀ ψ, S.IsState ψ → S.energy ψ ≤ S.groundEnergy + ε → a ≤ A ψ}

noncomputable def nuclei : List (ℝ × Space) :=
  [(4, !₂[0, 0, 1.973]), (3, !₂[0, 0, -2.525]), (1, !₂[0, 0, -5.739]),
   (1, !₂[0, -2.179, 0.42]), (1, !₂[0, 0, 4.583]), (1, !₂[0, 2.179, 0.42])]

noncomputable def quantity : ℝ :=
  (molecule 12 6 nuclei).groundEnergy

def Claim (bound : ℝ) : Prop :=
  bound ≤ quantity
```

## Numerical facts

These assertions were checked in ball arithmetic. The proof assumes them, as the proposition `Facts` about exact real numbers, with their definitions in the namespace `Numerics`. A body of `...` stands for an array in the certificate.

```python
# Left out here: 63 repetitive lines, which define qm_gauss_derivative, qm_gauss_coefficient, qm_boys_down, qm_hermite_coulomb, qm_expansion, qm_product, qm_overlap, qm_slopes, qm_triple.

def nZ(a: Nat) -> Real:
    return real(4) if a==0 else real(3) if a==1 else real(1) if a<6 else real(0)
def nX(a: Nat,k: Nat) -> Real:
    return real(0) if k==0 else (real(-2.179) if a==3 else real(2.179) if a==5 else real(0)) if k==1 else real(1.973) if a==0 else real(-2.525) if a==1 else real(-5.739) if a==2 else real(4.583) if a==4 else real(0.42)
def nB() -> Nat: ...
def bl(p: Nat) -> Real: ...
def bX(p: Nat,k: Nat) -> Real: ...
def bC(i: Nat,p: Nat) -> Real: ...
MB = nB()
@table(MB,MB)
def bS(p: Nat,q: Nat) -> Real:
    return prod(qm_overlap(bl(p),bX(p,k),0,bl(q),bX(q,k),0) for k in range(3))
@table(MB,MB)
def bK(p: Nat,q: Nat) -> Real:
    return prod(qm_product(bl(p),bX(p,k),0,bl(q),bX(q,k),0,0) for k in range(3))
def bM(p: Nat,q: Nat,k: Nat) -> Real:
    return (bl(p)*bX(p,k)+bl(q)*bX(q,k))/(bl(p)+bl(q))
def bT(p: Nat,q: Nat) -> Real:
    return sum(prod(qm_slopes(bl(p),bX(p,j),0,bl(q),bX(q,j),0) if j==k else qm_overlap(bl(p),bX(p,j),0,bl(q),bX(q,j),0) for j in range(3)) for k in range(3))/2
def bV(p: Nat,q: Nat,a: Nat) -> Real:
    return 2*pi/(bl(p)+bl(q))*bK(p,q)*boys(0,(bl(p)+bl(q))*sum((bM(p,q,k)-nX(a,k))**2 for k in range(3)))
def bG(p: Nat,q: Nat,r: Nat,s: Nat) -> Real:
    a=bl(p)+bl(q)
    b=bl(r)+bl(s)
    return 2*pi**2*sqrt(pi/(a+b))/(a*b)*bK(p,q)*bK(r,s)*boys(0,a*b/(a+b)*sum((bM(p,q,k)-bM(r,s,k))**2 for k in range(3)))
@table(6,6)
def bW(i: Nat,j: Nat) -> Real:
    return sum(bC(j,p)*sum(bS(p,q)*bC(i,q) for q in range(MB)) for p in range(MB))-sum(bW(k,j)*bW(k,i)/bW(k,k) for k in range(i))
@table(6,MB)
def bU(i: Nat,p: Nat) -> Real:
    return (bC(i,p)-sum(bW(k,i)/sqrt(bW(k,k))*bU(k,p) for k in range(i)))/sqrt(bW(i,i))
@table(MB,MB)
def bP(p: Nat,q: Nat) -> Real:
    return sum(bU(i,p)*bU(i,q) for i in range(6))
NR = sum(sum(nZ(a)*nZ(b)/sqrt(sum((nX(a,k)-nX(b,k))**2 for k in range(3))) for b in range(a)) for a in range(6))
EU = NR+sum((bP(p,q)+bP(p,q))*(bT(p,q)-sum(nZ(a)*bV(p,q,a) for a in range(6))) for p in range(MB) for q in range(MB))+sum(((bP(p,q)+bP(p,q))*(bP(r,s)+bP(r,s))-bP(p,s)*bP(q,r)-bP(p,s)*bP(q,r))*bG(p,q,r,s) for p in range(MB) for q in range(MB) for r in range(MB) for s in range(MB))/2
assert all(0<bl(p) for p in range(MB))
assert all(0<bW(i,i) for i in range(6))

def nC() -> Nat: ...
def mm(a: Nat) -> Nat: ...
def pm(t: Nat,a: Nat) -> Nat: ...
def gX(a: Nat,k: Nat) -> Real: ...
def cc(a: Nat,j: Nat) -> Real: ...
def z0(a: Nat,j: Nat) -> Real: ...
def gg(a: Nat,j: Nat) -> Real: ...
def aa(a: Nat,j: Nat) -> Real: ...
def qq(a: Nat) -> Real: ...
def vv(a: Nat) -> Real: ...
def par(a: Nat) -> Real: ...
NC = nC()
@table(NC,3)
def cX(a: Nat,k: Nat) -> Real:
    return gX(a,k)/1000
def zz(a: Nat,j: Nat) -> Real:
    return abs(z0(a,j))
def rh(a: Nat,j: Nat,r: Real) -> Real:
    return exp(cc(a,j)-2*zz(a,j)*r)
def nr(x: Real,y: Real,z: Real) -> Real:
    return sqrt(x*x+y*y+z*z)
def ds(a: Nat,x: Real,y: Real,z: Real) -> Real:
    return nr(x-cX(a,0),y-cX(a,1),z-cX(a,2))
def ml(a: Nat,j: Nat,l: Real,u: Real,g: Real) -> Real:
    return rh(a,j,l if g<0 else u)*g
def cusp(a: Nat,x: Real,y: Real,z: Real,d: Real) -> Real:
    return sum(ml(b,j,ds(b,x,y,z)-d,ds(b,x,y,z)+d,(zz(b,j) if b==a else 0)-nZ(a)) for b in range(NC) for j in range(mm(b)))
def low(x: Real,y: Real,z: Real,d: Real,w: Real,f: Real,g: Real,h: Real,s: Nat) -> Real:
    C=sum(qq(a)*(erf(1/sqrt(w+vv(a))*(ds(a,x,y,z)+d))/(ds(a,x,y,z)+d)) for a in range(NC))-1/sqrt(2*pi*w)-par(0)-sum(0 if a==s else nZ(a)/(ds(a,x,y,z)-d) for a in range(6))
    def at1(a: Nat) -> Real:
        r=ds(a,x,y,z)
        e=d/(r-d) if d<r-d else 2
        return sum(ml(a,j,r-d,r+d,gg(a,j)-zz(a,j)**2/2+(0 if a==s else zz(a,j)/(r+d))-(nr(zz(a,j)*((x-cX(a,0))/r)-f,zz(a,j)*((y-cX(a,1))/r)-g,zz(a,j)*((z-cX(a,2))/r)-h)+zz(a,j)*e)**2/2+C) for j in range(mm(a)))
    return sum(at1(a) for a in range(NC))
def chk(x: Real,y: Real,z: Real,d: Real,w: Real,f: Real,g: Real,h: Real,s: Nat) -> Nat:
    return 0 if 0<w and sum(0 if a==s or d<ds(a,x,y,z) else 1 for a in range(6))==0 and ((s==NC and 0<=low(x,y,z,d,w,f,g,h,s)) or (s<6 and (d<ds(s,x,y,z) or 0<=cusp(s,x,y,z,d)) and 0<=low(x,y,z,d,w,f,g,h,s)+cusp(s,x,y,z,d)/(ds(s,x,y,z)-d if cusp(s,x,y,z,d)<0 else ds(s,x,y,z)+d))) else 1
def cell(x: Real,y: Real,z: Real,d: Real) -> Nat:
    @table(NC)
    def r(a: Nat) -> Real:
        return ds(a,x,y,z)
    @table(NC,6)
    def p(a: Nat,j: Nat) -> Real:
        return rh(a,j,r(a)) if j<mm(a) else 0
    P=sum(p(a,j) for a in range(NC) for j in range(mm(a)))
    @table(NC)
    def D(a: Nat) -> Real:
        return sum(p(a,j)*zz(a,j) for j in range(mm(a)))/(P*r(a))
    return chk(x,y,z,d,exp(sum(p(a,j)*aa(a,j) for a in range(NC) for j in range(mm(a)))/P-par(1)*log(P)),sum(D(a)*(x-cX(a,0)) for a in range(NC)),sum(D(a)*(y-cX(a,1)) for a in range(NC)),0.00001+sum(D(a)*(z-cX(a,2)) for a in range(NC)),NC-sum(NC-a if r(a)<1.2 else 0 for a in range(6)))
def tree(n: Nat,x: Real,y: Real,z: Real,h: Real) -> Nat:
    return 1 if n==0 else 0 if cell(x+h/2,y+h/2,z+h/2,0.8661*h)==0 else sum(tree(n-1,x+real(i)*(h/2),y+real(j)*(h/2),z+real(k)*(h/2),h/2) for i in range(2) for j in range(2) for k in range(2))
# Worker t takes an eighth of the cubes at depth n.
def top(n: Nat,t: Nat,c: Nat,x: Real,y: Real,z: Real,h: Real) -> Nat:
    return (tree(13,x,y,z,h) if c%8==t else 0) if n==0 else 0 if cell(x+h/2,y+h/2,z+h/2,0.8661*h)==0 else sum(top(n-1,t,c+i+2*j+4*k,x+real(i)*(h/2),y+real(j)*(h/2),z+real(k)*(h/2),h/2) for i in range(2) for j in range(2) for k in range(2))
def sl(a: Nat,j: Nat,i: Nat) -> Real:
    return (sqrt(zz(a,j)**3/pi)*exp(-zz(a,j)*((real(i)+1)/10000)))**2*max(0,1-rh(a,j,real(i)/10000)/sum(rh(a,k,(real(i)+1)/10000) for k in range(mm(a))))
def tr(a: Nat,j: Nat,n: Nat) -> Real:
    return 1-sum(sl(a,j,i)*((((real(i)+1)/10000)**3-(real(i)/10000)**3)*(pi*4/3)) for i in range(n))
TR = sum(gg(a,j)*tr(a,j,80000) for a in range(NC) for j in range(mm(a)))
JJ = sum(qq(a)*(2*(1/sqrt(vv(a)+vv(b)))/sqrt(pi)*boys(0,(1/sqrt(vv(a)+vv(b)))**2*sum((cX(a,k)-cX(b,k))**2 for k in range(3))))*qq(b) for a in range(NC) for b in range(NC))
EL = NR+12*par(0)-2*TR-JJ/2
assert 6<=NC and 0<mm(0) and zz(0,0)==0 and par(0)<=-0.1
assert all(0<=qq(a) and 0<vv(a) and all(0<=gg(a,j) and gg(a,j)<=3*zz(a,j)**2/8 for j in range(mm(a))) for a in range(NC))
assert all(gX(a,0)==0 and gX(a,1)==(-real(2179) if a==3 else real(2179) if a==5 else real(0)) and gX(a,2)==(real(1973) if a==0 else -real(2525) if a==1 else -real(5739) if a==2 else real(4583) if a==4 else real(420)) for a in range(6))
assert all(pm(t,a)<NC and pm(t,pm(t,a))==a and mm(pm(t,a))==mm(a) and qq(pm(t,a))==qq(a) and vv(pm(t,a))==vv(a) and nZ(pm(t,a))==nZ(a) and all(gX(pm(t,a),k)==(-gX(a,k) if k==t else gX(a,k)) for k in range(3)) and all(cc(pm(t,a),j)==cc(a,j) and zz(pm(t,a),j)==zz(a,j) and gg(pm(t,a),j)==gg(a,j) for j in range(mm(a))) for t in range(2) for a in range(NC))
assert all(ds(a,0,0,0)<=24 for a in range(NC))
assert 1/sqrt(2*pi*10000)+sum(nZ(a)/1000 for a in range(NC))<=0.05
assert sum(rh(a,j,1000)*zz(a,j)**2 for a in range(NC) for j in range(mm(a)))<=exp(cc(0,0))*0.05
assert all(top(15,t,0,0,0,-1024,2048)==0 for t in range(8))

assert -35.526410<=show(EL) and show(EU)< -24.398105
```

The certificate's arrays, by value or by size: nB = 52; bl: 52; bX: 52 × 3; bC: 6 × 52; nC = 18; mm = [5, 3, 1, 1, 1, 1, 1, 1, 1, 1, 1, 1, 1, 1, 1, 1, 1, 1]; pm: 2 × 18; gX: 18 × 3; cc: 18 × 6; z0: 18 × 6; gg: 18 × 6; aa: 18 × 6; qq: 18; vv: 18; par = [-0.46, 0.40546403975662565].

The calls to `show` printed:

```text
[-35.20914333795280721020604 +/- 4.38e-14]
[-24.39860373243520253946914 +/- 5.70e-11]
```

## Proof

Comments that start with `-->` or `/->` are Lean's own output: what is new in the first goal and its hypotheses before the next tactic, apart from very long entries. In them, … is a subterm that hasn't changed since that goal or hypothesis was last shown.

```lean
-- Left out here: 1281 repetitive declarations (Config, unit, unitOf, …, dir).
section
noncomputable section
namespace W
open QM Finset
def rho (c z r:ℝ) := Real.exp (c-2*z*r)
lemma rho_pos (c z r):0<rho c z r := Real.exp_pos _
lemma rho_eq (c z r):rho c z r=(Real.exp (c/2)*Real.exp (-z*r))^2 := by
  rw [rho,sq,←Real.exp_add,←Real.exp_add];congr 1;/-> ⊢ c - 2 * z * r = c / 2 + -z * r + (c / 2 + -z * r) -/ ring
lemma ns (x:Space):‖x‖^2=∑ k,x k^2 := by simp [EuclideanSpace.norm_sq_eq]
def ph (z:ℝ) (R x:Space) := √(z^3/Real.pi)*Real.exp (-z*‖x-R‖)
lemma ph_t {z} (h:0≤z) (R):Trial (ph z R) := by
  rcases h.eq_or_lt with rfl|h
  --> h : 0 ≤ 0  ⊢ Trial (ph 0 R)
  · have:Trial fun x:Space=>0*Real.exp (-(1:ℝ)*‖x-R‖) := by fun_prop (disch:=positivity)
    unfold ph;/-> ⊢ Trial fun x => √(0 ^ 3 / Real.pi) * Real.exp (-0 * ‖x - R‖) -/ simpa using this
  --> h : 0 < z
  · unfold ph;/-> ⊢ Trial fun x => √(z ^ 3 / Real.pi) * Real.exp (-z * ‖x - R‖) -/ fun_prop (disch:=positivity)
lemma ph_n {z} (h:0<z):∫ x,ph z 0 x^2=1 := by
  have m:((0,0,0):ℕ×ℤ×ℕ)∈hydrogenShells 1 := by simp [hydrogenShells]
  simpa only [hydrogenState_zero h,ph,sq,sub_zero,if_true] using hydrogenState_orthonormal h m m
lemma gap {z g:ℝ} (h:0≤z) (g0:0≤g) (g1:g≤3*z^2/8) (R:Space) {f} (hf:Trial f):
 (g-z^2/2)*(∫ x,f x^2)-g*(∫ x,ph z R x*f x)^2≤form₁ (fun x=> -z/‖x-R‖) f f := by
  have w:Weight fun x:Space=> -z/‖x-R‖ := by fun_prop
  have K:∀ f,Test f→(g-z^2/2)*(∫ x,f x^2)-∑ _a∈range 1,g*(∫ x,ph z R x*f x)^2≤form₁ (fun x=> -z/‖x-R‖) f f := by
    intro f hf
    --> hf✝ : Trial f✝;  hf : Test f
    rw [sum_range_one]
    --> ⊢ … - … ≤ form₁ (fun x => -z / ‖x - R‖) f f
    have a: -z^2/2*(∫ x,f x^2)≤form₁ (fun x=> -z/‖x-R‖) f f := by
      have e:∫ x,-z/‖x-R‖*f x^2= -z*∫ x,1/‖x-R‖*f x^2 := by
        rw [←integral_const_mul];congr 1;ext x;/-> x : Space  ⊢ -z / ‖x - R‖ * f x ^ 2 = -z * (1 / ‖x - R‖ * f x ^ 2) -/ ring
      rw [form₁_self w hf.trial,e];/-> ⊢ -z ^ 2 / 2 * ∫ (x : Space), f x ^ 2 ≤ (∫ (x : Space), gradSq f x) / 2 + -z * ∫ (x : Space), 1 / ‖x - R‖ * f x ^ 2 -/ linarith [coulomb_le hf R z]
    rcases h.eq_or_lt with rfl|h
    --> h : 0 ≤ 0;  g1 : g ≤ 3 * 0 ^ 2 / 8;  w : Weight fun x => -0 / ‖x - R‖
    --> a : -0 ^ 2 / 2 * ∫ (x : Space), f x ^ 2 ≤ form₁ (fun x => -0 / ‖x - R‖) f f
    --> ⊢ ((g - 0 ^ 2 / 2) * ∫ (x : Space), f x ^ 2) - g * (∫ (x : Space), ph 0 R x * f x) ^ 2 ≤ form₁ (fun x => -0 / ‖x - R‖) f f
    · obtain rfl:g=0 := by linarith
      --> ⊢ ((0 - 0 ^ 2 / 2) * ∫ (x : Space), f x ^ 2) - 0 * (∫ (x : Space), ph 0 R x * f x) ^ 2 ≤ form₁ (fun x => -0 / ‖x - R‖) f f
      linarith
    --> h : 0 < z
    have b:=hydrogen_gap h R hf
    --> b : (-z ^ 2 / 8 * ∫ (x : Space), f x ^ 2) - 3 * z ^ 5 / (8 * Real.pi) * (∫ (x : Space), Real.exp (-z * ‖x - R‖) * f x) ^ 2 ≤ form₁ (fun x => -z / ‖x - R‖) f f
    simp only [ph,mul_assoc,integral_const_mul,mul_pow]
    --> ⊢ … - g * (√(z ^ 3 / Real.pi) ^ 2 * (∫ (a : Space), Real.exp (-z * ‖a - R‖) * f a) ^ 2) ≤ form₁ (fun x => -z / ‖x - R‖) f f
    rw [Real.sq_sqrt (by positivity)]
    --> ⊢ … - g * (z ^ 3 / Real.pi * …) ≤ form₁ (fun x => -z / ‖x - R‖) f f
    apply le_of_mul_le_mul_left _ (show 0<3*z^2/8 by positivity)
    --> ⊢ 3 * z ^ 2 / 8 * (… - …) ≤ 3 * z ^ 2 / 8 * form₁ (fun x => -z / ‖x - R‖) f f
    linear_combination mul_le_mul_of_nonneg_left b g0+mul_le_mul_of_nonneg_left a (sub_nonneg.2 g1)
  simpa using hf.le_form₁ w (fun _ _=>(ph_t h R).rapid.weight) K
section
variable {ι:Type} (s:Finset ι) (c z g:ι→ℝ) (R:ι→Space)
def PP (x:Space) := ∑ k∈s,rho (c k) (z k) ‖x-R k‖
def ch (k) (x:Space) := Real.exp (c k/2)*Real.exp (-z k*‖x-R k‖)*(√(PP s c z R x))⁻¹
lemma ch_sq (k x):ch s c z R k x^2=rho (c k) (z k) ‖x-R k‖/PP s c z R x := by
  rw [ch,mul_pow,←rho_eq,inv_pow,Real.sq_sqrt];/-> ⊢ rho (c k) (z k) ‖x - R k‖ * (PP s c z R x)⁻¹ = rho (c k) (z k) ‖x - R k‖ / PP s c z R x -/ rfl
  --> ⊢ 0 ≤ PP s c z R x
  exact sum_nonneg fun _ _=>(rho_pos ..).le
lemma ch_t (hz:∀ k,0≤z k) {o} (ho:o∈s) (h:z o=0) (k):Tempered (ch s c z R k) := by
  have a (k):Tempered fun x:Space=>Real.exp (c k/2)*Real.exp (-z k*‖x-R k‖) :=
    (Tempered.const _).mul (Tempered.exponential (by fun_prop) (hz k))
  have b:Tempered (PP s c z R) := by
    unfold PP;simp only [rho_eq];/-> ⊢ Tempered fun x => ∑ x_1 ∈ s, (Real.exp (c x_1 / 2) * Real.exp (-z x_1 * ‖x - R x_1‖)) ^ 2 -/ exact Tempered.sum _ fun k _=>(a k).pow 2
  have l (x):Real.exp (c o)≤PP s c z R x :=
    le_trans (by simp [rho,h]) (single_le_sum (f:=fun k=>rho (c k) (z k) ‖x-R k‖) (fun _ _=>(rho_pos ..).le) ho)
  exact (a k).mul ((b.sqrt (Real.exp_pos _) l).inv (by positivity) fun x=>Real.sqrt_le_sqrt (l x))
lemma PP_pos (h:s.Nonempty) (x):0<PP s c z R x := sum_pos (fun _ _=>rho_pos ..) h
lemma ch_one (h:s.Nonempty) (x):∑ k∈s,ch s c z R k x^2=1 := by
  simp only [ch_sq,←sum_div];/-> ⊢ (∑ i ∈ s, rho (c i) (z i) ‖x - R i‖) / PP s c z R x = 1 -/ exact div_self (PP_pos s c z R h x).ne'
lemma ch_g (h:s.Nonempty) (x F:Space) (hx:∀ k∈s,x≠R k):
 ∑ k∈s,gradSq (ch s c z R k) x≤∑ k∈s,ch s c z R k x^2*‖z k•dir (x-R k)-F‖^2 := by
  have p:=PP_pos s c z R h x
  --> p : 0 < PP s c z R x
  have n (k) (hk:k∈s):DifferentiableAt ℝ (fun y:Space=>‖y-R k‖) x := DifferentiableAt.norm ℝ (by fun_prop) (sub_ne_zero.2 (hx k hk))
  have d:DifferentiableAt ℝ (PP s c z R) x := DifferentiableAt.fun_sum fun k hk=>(((n k hk).const_mul _).const_sub _).exp
  have q:DifferentiableAt ℝ (fun y=>(√(PP s c z R y))⁻¹) x := (d.sqrt p.ne').inv (by positivity)
  have dc (k) (hk:k∈s):DifferentiableAt ℝ (ch s c z R k) x := (((n k hk).const_mul _).exp.const_mul _).mul q
  simp only [gradSq,ns,mul_sum]
  --> ⊢ ∑ k ∈ s, ∑ k_1, pd (unit k_1) (ch s c z R k) x ^ 2 ≤ ∑ x_1 ∈ s, ∑ i, ch s c z R x_1 x ^ 2 * (z x_1 • dir (x - R x_1) - F).ofLp i ^ 2
  rw [sum_comm,sum_comm (s:=s)]
  --> ⊢ ∑ y, ∑ x_1 ∈ s, pd (unit y) (ch s c z R x_1) x ^ 2 ≤ ∑ y, ∑ x_1 ∈ s, ch s c z R x_1 x ^ 2 * (z x_1 • dir (x - R x_1) - F).ofLp y ^ 2
  refine sum_le_sum fun j _=>?_
  --> j : Fin 3;  x✝ : j ∈ univ
  --> ⊢ ∑ x_1 ∈ s, pd (unit j) (ch s c z R x_1) x ^ 2 ≤ ∑ x_1 ∈ s, ch s c z R x_1 x ^ 2 * (z x_1 • dir (x - R x_1) - F).ofLp j ^ 2
  let B:=pd (unit j) (fun y=>(√(PP s c z R y))⁻¹) x*√(PP s c z R x)-F j
  have e (k) (hk:k∈s):ch s c z R k x*(z k•dir (x-R k)-F) j=B*ch s c z R k x-pd (unit j) (ch s c z R k) x := by
    unfold ch
    --> ⊢ Real.exp (c k / 2) * Real.exp (-z k * ‖x - R k‖) * (√(PP s c z R x))⁻¹ * (z k • dir (x - R k) - F).ofLp j = B * (Real.exp (c k / 2) * Real.exp (-z k * ‖x - R k‖) * (√(PP s c z R x))⁻¹) - pd (unit j) (fun x => Real.exp (c k / 2) * Real.exp (-z k * ‖x - R k‖) * (√(PP s c z R x))⁻¹) x
    rw [pd_mul (((n k hk).const_mul _).exp.const_mul _) q,pd_comp (f:=fun y=>‖y-R k‖) ((((hasDerivAt_id' _).const_mul (-z k)).exp).const_mul (Real.exp (c k/2))) (n k hk),pd_norm j (hx k hk)]
    --> ⊢ … = … - (Real.exp (c k / 2) * (Real.exp (-z k * ‖x - R k‖) * (-z k * 1)) * ((x.ofLp j - (R k).ofLp j) / ‖x - R k‖) * (√(PP s c z R x))⁻¹ + … * pd (unit j) (fun y => (√(PP s c z R y))⁻¹) x)
    simp only [B,dir,PiLp.sub_apply,PiLp.smul_apply,smul_eq_mul]
    --> ⊢ … * (z k * (‖x - R k‖⁻¹ * (x.ofLp j - (R k).ofLp j)) - F.ofLp j) = (… * √(PP s c z R x) - F.ofLp j) * (Real.exp (c k / 2) * Real.exp (-z k * ‖x - R k‖) * (√(PP s c z R x))⁻¹) - (Real.exp (c k / 2) * (Real.exp (-z k * ‖x - R k‖) * (-z k * 1)) * ((x.ofLp j - (R k).ofLp j) / ‖x - R k‖) * (√(PP s c z R x))⁻¹ + Real.exp (c k / 2) * Real.exp (-z k * ‖x - R k‖) * pd (unit j) (fun y => (√(PP s c z R y))⁻¹) x)
    generalize pd (unit j) _ x=t
    --> t : ℝ  ⊢ … = (t * √(PP s c z R x) - F.ofLp j) * … - (… + … * t)
    field_simp;/-> ⊢ z k * (x.ofLp j - (R k).ofLp j) / ‖x - R k‖ - F.ofLp j = √(PP s c z R x) * t - F.ofLp j - (-(z k * (x.ofLp j - (R k).ofLp j) / ‖x - R k‖) + √(PP s c z R x) * t) -/ ring
  have o:pd (unit j) (fun y=>∑ k∈s,ch s c z R k y*ch s c z R k y) x=0 := by
    simp [←sq,ch_one s c z R h,pd]
  rw [pd,fderiv_fun_sum (fun k hk=>(dc k hk).fun_mul (dc k hk)),ContinuousLinearMap.sum_apply] at o
  --> o : ∑ i ∈ s, (fderiv ℝ (fun i_1 => ch s c z R i i_1 * ch s c z R i i_1) x) (unit j) = 0
  have o:=congrArg (B*·) o
  --> o : B * ∑ i ∈ s, (fderiv ℝ (fun i_1 => ch s c z R i i_1 * ch s c z R i i_1) x) (unit j) = B * 0
  simp only [mul_zero,mul_sum] at o
  --> o : ∑ i ∈ s, B * (fderiv ℝ (fun i_1 => ch s c z R i i_1 * ch s c z R i i_1) x) (unit j) = 0
  rw [←sub_nonpos,←o,←sum_sub_distrib]
  --> ⊢ ∑ x_1 ∈ s, (pd (unit j) (ch s c z R x_1) x ^ 2 - …) ≤ ∑ i ∈ s, B * (fderiv ℝ (fun i_1 => ch s c z R i i_1 * ch s c z R i i_1) x) (unit j)
  refine sum_le_sum fun k hk=>?_
  --> k : ι;  hk : k ∈ s
  --> ⊢ pd (unit j) (ch s c z R k) x ^ 2 - ch s c z R k x ^ 2 * (z k • dir (x - R k) - F).ofLp j ^ 2 ≤ B * (fderiv ℝ (fun i => ch s c z R k i * ch s c z R k i) x) (unit j)
  change _≤B*pd _ _ _
  --> ⊢ … ≤ B * pd (unit j) … x
  rw [pd_mul (dc k hk) (dc k hk),←mul_pow,e k hk]
  --> ⊢ pd (unit j) (ch s c z R k) x ^ 2 - (B * ch s c z R k x - pd (unit j) (ch s c z R k) x) ^ 2 ≤ B * (pd (unit j) (ch s c z R k) x * ch s c z R k x + ch s c z R k x * pd (unit j) (ch s c z R k) x)
  nlinarith [sq_nonneg (B*ch s c z R k x)]
def VM (x:Space) := (∑ k∈s,gradSq (ch s c z R k) x/2)-∑ k∈s,(g k-z k^2/2+z k/‖x-R k‖)*ch s c z R k x^2
lemma VM_le {o} (ho:o∈s) (x F:Space) (C:ℝ) (hx:∀ k∈s,x≠R k)
 (a:0≤∑ k∈s,rho (c k) (z k) ‖x-R k‖*(g k-z k^2/2+z k/‖x-R k‖-‖z k•dir (x-R k)-F‖^2/2+C)):VM s c z g R x≤C := by
    unfold VM
    --> ⊢ ∑ k ∈ s, gradSq (ch s c z R k) x / 2 - ∑ k ∈ s, (g k - z k ^ 2 / 2 + z k / ‖x - R k‖) * ch s c z R k x ^ 2 ≤ C
    have b:=ch_g s c z R ⟨o,ho⟩ x F hx
    --> b : ∑ k ∈ s, gradSq (ch s c z R k) x ≤ ∑ k ∈ s, ch s c z R k x ^ 2 * ‖z k • dir (x - R k) - F‖ ^ 2
    have a:=div_nonneg a (PP_pos s c z R ⟨o,ho⟩ x).le
    --> a : 0 ≤ (∑ k ∈ s, …) / PP s c z R x
    have:0≤∑ k∈s,(C*ch s c z R k x^2+(g k-z k^2/2+z k/‖x-R k‖)*ch s c z R k x^2-ch s c z R k x^2*‖z k•dir (x-R k)-F‖^2/2) := by
      rw [sum_div] at a
      --> a : 0 ≤ ∑ i ∈ s, rho (c i) (z i) ‖x - R i‖ * (g i - z i ^ 2 / 2 + z i / ‖x - R i‖ - ‖z i • dir (x - R i) - F‖ ^ 2 / 2 + C) / PP s c z R x
      exact a.trans_eq (sum_congr rfl fun k _=>by rw [ch_sq];/-> k : ι;  x✝ : k ∈ s  ⊢ rho (c k) (z k) ‖x - R k‖ * (g k - z k ^ 2 / 2 + z k / ‖x - R k‖ - ‖z k • dir (x - R k) - F‖ ^ 2 / 2 + C) / PP s c z R x = C * (rho (c k) (z k) ‖x - R k‖ / PP s c z R x) + … * (rho (c k) (z k) ‖x - R k‖ / PP s c z R x) - rho (c k) (z k) ‖x - R k‖ / PP s c z R x * ‖z k • dir (x - R k) - F‖ ^ 2 / 2 -/ ring)
    rw [sum_sub_distrib,sum_add_distrib,←mul_sum,ch_one s c z R ⟨o,ho⟩,←sum_div] at this
    --> this : 0 ≤ C * 1 + ∑ x_1 ∈ s, (g x_1 - z x_1 ^ 2 / 2 + z x_1 / ‖x - R x_1‖) * ch s c z R x_1 x ^ 2 - (∑ i ∈ s, ch s c z R i x ^ 2 * ‖z i • dir (x - R i) - F‖ ^ 2) / 2
    rw [←sum_div];/-> ⊢ (∑ i ∈ s, gradSq (ch s c z R i) x) / 2 - … ≤ C -/ linarith
lemma VM_w (t:∀ k,Tempered (ch s c z R k)):Weight (VM s c z g R) := by
  unfold VM gradSq
  --> ⊢ Weight fun x => ∑ k ∈ s, (∑ k_1, pd (unit k_1) (ch s c z R k) x ^ 2) / 2 - ∑ k ∈ s, (g k - z k ^ 2 / 2 + z k / ‖x - R k‖) * ch s c z R k x ^ 2
  generalize ch s c z R=χ at *
  --> χ : ι → Space → ℝ;  t : ∀ (k : ι), Tempered (χ k)
  --> ⊢ Weight fun x => ∑ k ∈ s, (∑ k_1, pd (unit k_1) (χ k) x ^ 2) / 2 - ∑ k ∈ s, … * χ k x ^ 2
  fun_prop
lemma one (hz:∀ k,0≤z k) {o} (ho:o∈s) (h:z o=0) (hg:∀ k∈s,0≤g k∧g k≤3*z k^2/8)
 {u} (hu:Trial u):0≤form₁ (VM s c z g R) u u+∑ k∈s,g k*(∫ x,(ph (z k) (R k) x*ch s c z R k x)*u x)^2 := by
  have t:=ch_t s c z R hz ho h
  --> t : ∀ (k : ι), Tempered (ch s c z R k)
  have O:=ch_one s c z R ⟨o,ho⟩
  --> O : ∀ (x : Space), ∑ k ∈ s, ch s c z R k x ^ 2 = 1
  have hV:=VM_w s c z g R t
  --> hV : Weight (VM s c z g R)
  have L:∀ᵐ x,(∑ k∈s,gradSq (ch s c z R k) x/2)≤VM s c z g R x+∑ k∈s,(g k-z k^2/2+z k/‖x-R k‖)*ch s c z R k x^2 := .of_forall fun x=>by simp [VM]
  generalize VM s c z g R=V at *
  --> V : Space → ℝ;  hV : Weight V;  L : ∀ᵐ (x : Space), … ≤ V x + …
  --> ⊢ 0 ≤ form₁ V u u + ∑ k ∈ s, g k * (∫ (x : Space), ph (z k) (R k) x * ch s c z R k x * u x) ^ 2
  generalize ch s c z R=χ at *
  --> χ : ι → Space → ℝ;  t : ∀ (k : ι), Tempered (χ k);  O : ∀ (x : Space), ∑ k ∈ s, χ k x ^ 2 = 1
  --> L : ∀ᵐ (x : Space), ∑ k ∈ s, gradSq (χ k) x / 2 ≤ V x + ∑ k ∈ s, (g k - z k ^ 2 / 2 + z k / ‖x - R k‖) * χ k x ^ 2
  --> ⊢ 0 ≤ form₁ V u u + ∑ k ∈ s, g k * (∫ (x : Space), ph (z k) (R k) x * χ k x * u x) ^ 2
  have I:=ims_form₁ (V:=fun _=>0) (by fun_prop) s (fun k _=>t k) O hu
  --> I : (∑ a ∈ s, form₁ (fun x => 0) (fun x => χ a x * u x) fun x => χ a x * u x) = form₁ (fun x => 0 + ∑ a ∈ s, gradSq (χ a) x / 2) u u
  have w:Weight fun x=>∑ k∈s,gradSq (χ k) x/2 := by unfold gradSq;/-> ⊢ Weight fun x => ∑ k ∈ s, (∑ k_1, pd (unit k_1) (χ k) x ^ 2) / 2 -/ fun_prop
  simp only [zero_add] at I
  --> I : … = form₁ (fun x => ∑ a ∈ s, gradSq (χ a) x / 2) u u
  have K (k) (hk:k∈s):(∫ x,(g k-z k^2/2+z k/‖x-R k‖)*(χ k x*u x)^2)≤form₁ (fun _=>0) (fun x=>χ k x*u x) (fun x=>χ k x*u x)+g k*(∫ x,(ph (z k) (R k) x*χ k x)*u x)^2 := by
    have f:=hu.tempered_mul (t k)
    --> f : Trial fun x => χ k x * u x
    have a:=gap (hz k) (hg k hk).1 (hg k hk).2 (R k) f
    --> a : ((g k - z k ^ 2 / 2) * ∫ (x : Space), (χ k x * u x) ^ 2) - g k * (∫ (x : Space), ph (z k) (R k) x * (χ k x * u x)) ^ 2 ≤ form₁ (fun x => -z k / ‖x - R k‖) (fun x => χ k x * u x) fun x => χ k x * u x
    rw [form₁_self (by fun_prop) f] at a ⊢
    --> a : … ≤ (∫ (x : Space), gradSq (fun x => χ k x * u x) x) / 2 + ∫ (x : Space), -z k / ‖x - R k‖ * (χ k x * u x) ^ 2
    --> ⊢ … ≤ ((∫ (x : Space), gradSq (fun x => χ k x * u x) x) / 2 + ∫ (x : Space), 0 * (χ k x * u x) ^ 2) + …
    simp only [add_mul,mul_assoc,zero_mul,integral_zero,neg_div,neg_mul,integral_neg] at a ⊢
    --> a : … ≤ … + -∫ (a : Space), z k / ‖a - R k‖ * (χ k a * u a) ^ 2
    --> ⊢ ∫ (x : Space), (g k - z k ^ 2 / 2) * (χ k x * u x) ^ 2 + z k / ‖x - R k‖ * (χ k x * u x) ^ 2 ≤ … + 0 + g k * (∫ (x : Space), ph (z k) (R k) x * (χ k x * u x)) ^ 2
    rw [integral_add (by fun_prop) (by fun_prop),integral_const_mul];/-> ⊢ ((g k - z k ^ 2 / 2) * ∫ (a : Space), (χ k a * u a) ^ 2) + ∫ (a : Space), z k / ‖a - R k‖ * (χ k a * u a) ^ 2 ≤ … -/ linarith
  --> K : ∀ k ∈ s, ∫ (x : Space), (g k - z k ^ 2 / 2 + z k / ‖x - R k‖) * (χ k x * u x) ^ 2 ≤ (form₁ (fun x => 0) (fun x => χ k x * u x) fun x => χ k x * u x) + g k * (∫ (x : Space), ph (z k) (R k) x * χ k x * u x) ^ 2
  have K:=sum_le_sum K
  --> K : ∑ i ∈ s, ∫ (x : Space), (g i - z i ^ 2 / 2 + z i / ‖x - R i‖) * (χ i x * u x) ^ 2 ≤ ∑ i ∈ s, ((form₁ (fun x => 0) (fun x => χ i x * u x) fun x => χ i x * u x) + g i * (∫ (x : Space), ph (z i) (R i) x * χ i x * u x) ^ 2)
  rw [sum_add_distrib,I,form₁_self w hu,←integral_finsetSum _ (fun _ _=>by fun_prop)] at K
  --> K : ∫ (a : Space), ∑ i ∈ s, (g i - z i ^ 2 / 2 + z i / ‖a - R i‖) * (χ i a * u a) ^ 2 ≤ ((∫ (x : Space), gradSq u x) / 2 + ∫ (x : Space), (∑ k ∈ s, gradSq (χ k) x / 2) * u x ^ 2) + ∑ x ∈ s, g x * (∫ (x_1 : Space), ph (z x) (R x) x_1 * χ x x_1 * u x_1) ^ 2
  have:∫ x,(∑ k∈s,gradSq (χ k) x/2)*u x^2≤∫ x,(V x*u x^2+∑ k∈s,(g k-z k^2/2+z k/‖x-R k‖)*(χ k x*u x)^2) := by
    apply integral_mono_ae (by unfold gradSq;fun_prop) (by fun_prop)
    --> ⊢ (fun x => …) ≤ᵐ[volume] fun x => …
    filter_upwards [L] with x a
    --> x : Space
    --> a : ∑ k ∈ s, gradSq (χ k) x / 2 ≤ V x + ∑ k ∈ s, (g k - z k ^ 2 / 2 + z k / ‖x - R k‖) * χ k x ^ 2
    --> ⊢ (∑ k ∈ s, gradSq (χ k) x / 2) * u x ^ 2 ≤ V x * u x ^ 2 + ∑ k ∈ s, (g k - z k ^ 2 / 2 + z k / ‖x - R k‖) * (χ k x * u x) ^ 2
    simp only [mul_pow,←mul_assoc,←sum_mul]
    --> ⊢ … ≤ V x * u x ^ 2 + (∑ i ∈ s, (g i - z i ^ 2 / 2 + z i / ‖x - R i‖) * χ i x ^ 2) * u x ^ 2
    linarith [mul_le_mul_of_nonneg_right a (sq_nonneg (u x))]
  rw [integral_add (by fun_prop) (by fun_prop)] at this
  --> this : … ≤ (∫ (a : Space), V a * u a ^ 2) + ∫ (a : Space), ∑ k ∈ s, (g k - z k ^ 2 / 2 + z k / ‖a - R k‖) * (χ k a * u a) ^ 2
  rw [form₁_self hV hu];/-> ⊢ 0 ≤ ((∫ (x : Space), gradSq u x) / 2 + ∫ (x : Space), V x * u x ^ 2) + … -/ linarith
end
lemma shells {f:Space→ℝ} (hf:Integrable f) (p:∀ x,0≤f x) (l:ℕ→ℝ)
 (h:∀ (i:ℕ) x,(i:ℝ)/10000≤‖x‖→‖x‖≤((i:ℝ)+1)/10000→l i≤f x) (n):
 ∑ i∈range n,l i*(((((i:ℝ)+1)/10000)^3-((i:ℝ)/10000)^3)*(Real.pi*4/3))≤∫ x,f x := by
  refine le_trans ?_ (setIntegral_le_integral (s:=Metric.ball 0 ((n:ℝ)/10000)) hf (.of_forall p))
  --> ⊢ … ≤ ∫ (x : Space) in Metric.ball 0 (↑n / 10000), f x
  have v (r:ℝ) (h:0≤r):volume.real (Metric.ball (0:Space) r)=r^3*(Real.pi*4/3) := by
    rw [Measure.real,EuclideanSpace.volume_ball_fin_three,ENNReal.toReal_mul,ENNReal.toReal_pow,ENNReal.toReal_ofReal h,ENNReal.toReal_ofReal (by positivity)]
  induction n with
  --> ⊢ ∑ i ∈ range 0, … ≤ ∫ (x : Space) in Metric.ball 0 (↑0 / 10000), f x
  | zero=>simp
  | succ n ih=>
    --> ih : ∑ i ∈ range n, l i * ((((↑i + 1) / 10000) ^ 3 - (↑i / 10000) ^ 3) * (Real.pi * 4 / 3)) ≤ ∫ (x : Space) in Metric.ball 0 (↑n / 10000), f x
    --> ⊢ ∑ i ∈ range (n + 1), … ≤ ∫ (x : Space) in Metric.ball 0 (↑(n + 1) / 10000), f x
    have S:Metric.ball (0:Space) (n/10000)⊆Metric.ball 0 ((n+1)/10000) := Metric.ball_subset_ball (by linarith)
    have a:=setIntegral_ge_of_const_le_real (μ:=volume) (c:=l n) (s:=Metric.ball (0:Space) ((n+1)/10000)\Metric.ball 0 (n/10000)) (measurableSet_ball.diff measurableSet_ball) ((measure_mono Set.diff_subset).trans_lt measure_ball_lt_top).ne (fun x hx=>h n x (by simpa using hx.2) (le_of_lt (by simpa using hx.1))) hf.integrableOn
    --> a : l n * volume.real (Metric.ball 0 ((↑n + 1) / 10000) \ Metric.ball 0 (↑n / 10000)) ≤ ∫ (x : Space) in Metric.ball 0 ((↑n + 1) / 10000) \ Metric.ball 0 (↑n / 10000), f x
    rw [setIntegral_diff measurableSet_ball hf.integrableOn S,measureReal_diff S measurableSet_ball measure_ball_lt_top.ne,v _ (by positivity),v _ (by positivity)] at a
    --> a : l n * (((↑n + 1) / 10000) ^ 3 * (Real.pi * 4 / 3) - (↑n / 10000) ^ 3 * (Real.pi * 4 / 3)) ≤ (∫ (x : Space) in Metric.ball 0 ((↑n + 1) / 10000), f x) - ∫ (x : Space) in Metric.ball 0 (↑n / 10000), f x
    rw [sum_range_succ];push_cast;/-> ⊢ ∑ x ∈ range n, l x * ((((↑x + 1) / 10000) ^ 3 - (↑x / 10000) ^ 3) * (Real.pi * 4 / 3)) + l n * ((((↑n + 1) / 10000) ^ 3 - (↑n / 10000) ^ 3) * (Real.pi * 4 / 3)) ≤ ∫ (x : Space) in Metric.ball 0 ((↑n + 1) / 10000), f x -/ linarith
lemma dir_le (x):‖dir x‖≤1 := by
  simp only [dir,norm_smul,norm_inv,norm_norm];exact inv_mul_le_one
lemma dir_d {x y:Space} {l d:ℝ} (h:0<l) (a:l≤‖x‖) (b:l≤‖y‖) (c:‖x-y‖≤d):‖dir x-dir y‖≤d/l := by
  have p:=h.trans_le a
  --> p : 0 < ‖x‖
  have q:=h.trans_le b
  --> q : 0 < ‖y‖
  have e:‖dir x-dir y‖^2*(‖x‖*‖y‖)=‖x-y‖^2-(‖x‖-‖y‖)^2 := by
    simp only [norm_sub_sq_real,dir,norm_smul,norm_inv,norm_norm,real_inner_smul_left,real_inner_smul_right]
    --> ⊢ ((‖x‖⁻¹ * ‖x‖) ^ 2 - 2 * (‖y‖⁻¹ * (‖x‖⁻¹ * inner ℝ x y)) + (‖y‖⁻¹ * ‖y‖) ^ 2) * (‖x‖ * ‖y‖) = ‖x‖ ^ 2 - 2 * inner ℝ x y + ‖y‖ ^ 2 - (‖x‖ - ‖y‖) ^ 2
    field_simp;/-> ⊢ ‖x‖ * ‖y‖ - 2 * inner ℝ x y + ‖x‖ * ‖y‖ = ‖x‖ ^ 2 - 2 * inner ℝ x y + ‖y‖ ^ 2 - (‖x‖ - ‖y‖) ^ 2 -/ ring
  rw [le_div_iff₀ h]
  --> ⊢ ‖dir x - dir y‖ * l ≤ d
  refine le_trans (le_of_sq_le_sq ?_ (norm_nonneg _)) c
  --> ⊢ (‖dir x - dir y‖ * l) ^ 2 ≤ ‖x - y‖ ^ 2
  have:‖dir x-dir y‖^2*(l*l)≤‖dir x-dir y‖^2*(‖x‖*‖y‖) := by gcongr
  linarith [sq_nonneg (‖x‖-‖y‖)]
end W
end
end

-- Module U
def U.Facts : Prop :=
  (∀ «p» : ℕ, «p» < Numerics.«MB» → ((0 : ℝ) < (Numerics.«bl» «p»))) ∧
  (∀ «i» : ℕ, «i» < (6 : ℕ) → ((0 : ℝ) < (Numerics.«bW» «i» «i»))) ∧
  True
section
noncomputable section
namespace W
open QM Finset Numerics
lemma nuc:nuclei=nucleiOf 6 nZ nX := rfl
def bb (p:ℕ):=gto (bl p) !₂[bX p 0,bX p 1,bX p 2] (fun _=>0)
lemma upper (h:U.Facts):quantity≤EU := by
  obtain ⟨a,b,-⟩:=h
  --> a : ∀ p < MB, 0 < bl p;  b : ∀ i < 6, 0 < bW i i
  have t:∀ p<MB,Trial (bb p) := fun p hp=>by have:=a p hp;unfold bb;/-> p : ℕ;  hp : p < MB;  this : 0 < bl p  ⊢ Trial (gto (bl p) !₂[bX p 0, bX p 1, bX p 2] fun x => 0) -/ fun_prop (disch:=assumption)
  have ap {p q} (hp:p∈range MB) (hq:q∈range MB):=add_pos (a p (mem_range.1 hp)) (a q (mem_range.1 hq))
  --> ap : ∀ {p q : ℕ}, p ∈ range MB → q ∈ range MB → 0 < bl p + bl q
  have o:Orbitals 6 (combine MB bb bU) := orbitals_of_gramSchmidt t bS bC bW (fun p hp q hq=>by
    --> p : ℕ;  hp : p < MB;  q : ℕ;  hq : q < MB  ⊢ ∫ (y : Space), bb p y * bb q y = bS p q
    simp [bb,gto_overlap (add_pos (a p hp) (a q hq)),bS,prod_range_succ,Fin.prod_univ_three]) (fun j _ i _=>by rw [bW];try simp only [←Finset.sum_attach (range i)]) (fun i p=>by rw [bU];try simp only [←Finset.sum_attach (range i)]) b
  obtain ⟨x,y,z⟩:=occupy_spec (N:=12) o o rfl
  --> x : Trial (occupy 12 6 (combine MB bb bU) (combine MB bb bU))
  --> y : Pauli 6 (occupy 12 6 (combine MB bb bU) (combine MB bb bU))
  --> z : ∫ (x : Config 12), occupy 12 6 (combine MB bb bU) (combine MB bb bU) x ^ 2 = 1
  refine (regular_molecule ..).groundEnergy_le ((smoothable_pauli 6).admits x y) (by rw [z];norm_num) (le_of_eq ?_)
  --> ⊢ (molecule 12 6 nuclei).energy (occupy 12 6 (combine MB bb bU) (combine MB bb bU)) = EU * ∫ (x : Config 12), occupy 12 6 (combine MB bb bU) (combine MB bb bU) x ^ 2
  rw [z,mul_one,←form_self,(elements_molecule 12 6 nuclei).density (P:=bP) (Q:=bP) t o o rfl (fun _ _=>rfl) (fun _ _=>rfl),nuc,EU]
  refine congrArg₂ _ (congrArg₂ _ nuclearRepulsion_nucleiOf ?_) (congrArg (·/(2:ℝ)) ?_)
  --> ⊢ ∑ p ∈ range MB, ∑ q ∈ range MB, (bP p q + bP p q) * form₁ (fun y => -(List.map (fun n => n.1 / ‖y - n.2‖) (nucleiOf 6 nZ nX)).sum) (bb p) (bb q) = ∑ p ∈ range MB, ∑ q ∈ range MB, (bP p q + bP p q) * (bT p q - ∑ a ∈ range 6, nZ a * bV p q a)
  · refine sum_congr rfl fun p hp=>sum_congr rfl fun q hq=>congrArg _ ?_
    --> p : ℕ;  hp : p ∈ range MB;  q : ℕ;  hq : q ∈ range MB  ⊢ … = bT p q - ∑ a ∈ range 6, nZ a * bV p q a
    have tp:=t p (mem_range.1 hp)
    --> tp : Trial (bb p)
    have tq:=t q (mem_range.1 hq)
    --> tq : Trial (bb q)
    have v (a):bV p q a=∫ x:Space,1/‖x-!₂[nX a 0,nX a 1,nX a 2]‖*(bb p x*bb q x) := by
      rw [bb,bb,gto_coulomb (ap hp hq)]
      --> ⊢ bV p q a = 2 * Real.pi / (bl p + bl q) * hermiteSum (bl p) !₂[bX p 0, bX p 1, bX p 2] (fun x => 0) (bl q) !₂[bX q 0, bX q 1, bX q 2] (fun x => 0) fun t => hermiteCoulomb 0 (bl p + bl q) t (productCentre (bl p) !₂[bX p 0, bX p 1, bX p 2] (bl q) !₂[bX q 0, bX q 1, bX q 2] - !₂[nX a 0, nX a 1, nX a 2])
      simp [bV,bK,bM,hermiteSum,hermiteCoulomb_zero,productCentre,sum_range_succ,prod_range_succ,mul_assoc]
    simp only [sum_nucleiOf]
    --> ⊢ form₁ (fun y => -∑ x ∈ range 6, nZ x / ‖y - !₂[nX x 0, nX x 1, nX x 2]‖) (bb p) (bb q) = …
    rw [form₁_eq (by fun_prop) tp tq,sub_eq_add_neg]
    --> ⊢ ∑ k, (∫ (x : Space), pd (unit k) (bb p) x * pd (unit k) (bb q) x) / 2 + ∫ (x : Space), (-∑ x_1 ∈ range 6, nZ x_1 / ‖x - !₂[nX x_1 0, nX x_1 1, nX x_1 2]‖) * (bb p x * bb q x) = bT p q + -∑ a ∈ range 6, nZ a * bV p q a
    congr 1
    --> ⊢ ∑ k, (∫ (x : Space), pd (unit k) (bb p) x * pd (unit k) (bb q) x) / 2 = bT p q
    · simp only [bb,gto_slopes (ap hp hq),bT,Fin.sum_univ_three,Fin.prod_univ_three,sum_range_succ,prod_range_succ];simp;ring
    --> ⊢ … = -∑ a ∈ range 6, nZ a * bV p q a
    · simp only [v,←integral_const_mul,neg_mul,integral_neg,sum_mul]
      --> ⊢ -∫ (a : Space), ∑ i ∈ range 6, nZ i / ‖a - !₂[nX i 0, nX i 1, nX i 2]‖ * (bb p a * bb q a) = -∑ x ∈ range 6, ∫ (a : Space), nZ x * (1 / ‖a - !₂[nX x 0, nX x 1, nX x 2]‖ * (bb p a * bb q a))
      rw [←integral_finsetSum _ (fun _ _=>by fun_prop)]
      --> ⊢ … = -∫ (a : Space), ∑ i ∈ range 6, nZ i * (1 / ‖a - !₂[nX i 0, nX i 1, nX i 2]‖ * (bb p a * bb q a))
      simp only [div_eq_mul_inv,one_mul,mul_assoc]
  --> ⊢ ∑ p ∈ range MB, ∑ q ∈ range MB, ∑ r ∈ range MB, ∑ s ∈ range MB, ((bP p q + bP p q) * (bP r s + bP r s) - bP p s * bP q r - bP p s * bP q r) * ∫ (y : Space) (z : Space), (bb p * bb q) y * (bb r * bb s) z / ‖y - z‖ = ∑ p ∈ range MB, ∑ q ∈ range MB, ∑ r ∈ range MB, ∑ s ∈ range MB, ((bP p q + bP p q) * (bP r s + bP r s) - bP p s * bP q r - bP p s * bP q r) * bG p q r s
  · refine sum_congr rfl fun p hp=>sum_congr rfl fun q hq=>sum_congr rfl fun r hr=>sum_congr rfl fun s hs=>congrArg _ ?_
    --> p : ℕ;  hp : p ∈ range MB;  q : ℕ;  hq : q ∈ range MB;  r : ℕ;  hr : r ∈ range MB;  s : ℕ
    --> hs : s ∈ range MB
    --> ⊢ ∫ (y : Space) (z : Space), (bb p * bb q) y * (bb r * bb s) z / ‖y - z‖ = bG p q r s
    simp only [Pi.mul_apply,bb]
    --> ⊢ ∫ (y : Space) (z : Space), gto (bl p) !₂[bX p 0, bX p 1, bX p 2] (fun x => 0) y * gto (bl q) !₂[bX q 0, bX q 1, bX q 2] (fun x => 0) y * (gto (bl r) !₂[bX r 0, bX r 1, bX r 2] (fun x => 0) z * gto (bl s) !₂[bX s 0, bX s 1, bX s 2] (fun x => 0) z) / ‖y - z‖ = bG p q r s
    rw [gto_repulsion (ap hp hq) (ap hr hs)]
    simp [bG,bK,bM,hermiteSum,hermiteCoulomb_zero,productCentre,sum_range_succ,prod_range_succ,mul_assoc]
end W
end
end

-- Module L
def L.Facts : Prop :=
  (((6 : ℕ) ≤ Numerics.«NC») ∧ (((0 : ℕ) < (Numerics.«mm» (0 : ℕ))) ∧ (((Numerics.«zz» (0 : ℕ) (0 : ℕ)) = (0 : ℝ)) ∧ ((Numerics.«par» (0 : ℕ)) ≤ (-(0.1 : ℝ)))))) ∧
  (∀ «a» : ℕ, «a» < Numerics.«NC» → (((0 : ℝ) ≤ (Numerics.«qq» «a»)) ∧ (((0 : ℝ) < (Numerics.«vv» «a»)) ∧ (∀ «j» … (the rest restates the numerics in Lean)
section
noncomputable section
namespace W
open QM Finset Numerics
def RR (a:ℕ):Space := !₂[cX a 0,cX a 1,cX a 2]
def UU (w:ℝ) (p:Space) := ∑ a∈range NC,qq a*softCoulomb (1/√(w+vv a)) ‖p-RR a‖-1/√(2*Real.pi*w)
def VV (p:Space) := ∑ a∈range NC,nZ a/‖p-RR a‖
def SS (p F:Space) (C:ℝ) := ∑ a∈range NC,∑ j∈range (mm a),rh a j ‖p-RR a‖*(gg a j-zz a j^2/2+zz a j/‖p-RR a‖-‖zz a j•dir (p-RR a)-F‖^2/2+C)
def Good (p:Space) := ∃ w>0,∃ F,0≤SS p F (UU w p-par 0-VV p)
def Ok (p:Space) := (∀ a∈range NC,0<‖p-RR a‖)→Good p
lemma zp (a j):0≤zz a j := abs_nonneg _
lemma Zp (a):0≤nZ a := by unfold nZ;/-> ⊢ 0 ≤ if a = 0 then 4 else if a = 1 then 3 else if a < 6 then 1 else 0 -/ split_ifs <;> norm_num
lemma rp (a j r):0<rh a j r := Real.exp_pos _
lemma ra (a j) {r s} (h:r≤ s):rh a j s≤ rh a j r := by have:=zp a j;unfold rh;/-> this : 0 ≤ zz a j  ⊢ Real.exp (cc a j - 2 * zz a j * s) ≤ Real.exp (cc a j - 2 * zz a j * r) -/ gcongr
lemma nr_eq (p:Space):‖p‖=nr (p 0) (p 1) (p 2) := by simp [nr,EuclideanSpace.norm_eq,Fin.sum_univ_three,←sq]
lemma ds_eq (a x y z):ds a x y z=‖!₂[x,y,z]-RR a‖ := by rw [nr_eq];/-> ⊢ ds a x y z = nr ((!₂[x, y, z] - RR a).ofLp 0) ((!₂[x, y, z] - RR a).ofLp 1) ((!₂[x, y, z] - RR a).ofLp 2) -/ rfl
lemma ml_le {a j l u g r G} (h:l≤ r∧r≤u) (k:g≤G):ml a j l u g≤ rh a j r*G := by
  refine le_trans ?_ (mul_le_mul_of_nonneg_left k (rp ..).le)
  --> ⊢ ml a j l u g ≤ rh a j r * g
  unfold ml;/-> ⊢ rh a j (if g < 0 then l else u) * g ≤ rh a j r * g -/ split_ifs <;> nlinarith [ra a j h.1,ra a j h.2]
lemma sa {m r s:ℝ} (h:0≤ m) (a:0≤ r) (b:r≤ s):softCoulomb m s≤ softCoulomb m r := by
  refine mul_le_mul_of_nonneg_left (intervalIntegral.integral_mono_on h (Continuous.intervalIntegrable (by fun_prop) _ _) (Continuous.intervalIntegrable (by fun_prop) _ _) fun t _=>?_) (by positivity)
  simp only [neg_mul];gcongr
lemma V6 (H:L.Facts) (p):VV p=∑ a∈range 6,nZ a/‖p-RR a‖ := by
  refine (sum_subset (range_mono H.1.1) fun a _ h=>?_).symm
  --> a : ℕ;  x✝ : a ∈ range NC;  h : a ∉ range 6  ⊢ nZ a / ‖p - RR a‖ = 0
  rw [mem_range] at h
  --> h : ¬a < 6
  simp [nZ,h,show a≠0 by omega,show a≠1 by omega]
lemma R6 (H:L.Facts) {a} (h:a<6):RR a=!₂[nX a 0,nX a 1,nX a 2] := by
  obtain ⟨x,y,z⟩:=H.2.2.1 a h
  --> x : gX a 0 = 0;  y : gX a 1 = if a = 3 then -2179 else if a = 5 then 2179 else 0
  --> z : gX a 2 = if a = 0 then 1973 else if a = 1 then -2525 else if a = 2 then -5739 else if a = 4 then 4583 else 420
  simp only [RR,cX,x,y,z];/-> ⊢ !₂[0 / 1000, (if a = 3 then -2179 else if a = 5 then 2179 else 0) / 1000, (if a = 0 then 1973 else if a = 1 then -2525 else if a = 2 then -5739 else if a = 4 then 4583 else 420) / 1000] = !₂[nX a 0, nX a 1, nX a 2] -/ interval_cases a <;> norm_num [nX]
lemma chk_ok (H:L.Facts) {x y z d w f g h s} (K:chk x y z d w f g h s=0) (d0:0<d) {p:Space} (hp:‖p-!₂[x,y,z]‖≤d):Ok p := by
  intro p0
  --> p0 : ∀ a ∈ range NC, 0 < ‖p - RR a‖  ⊢ Good p
  obtain ⟨w0,A,B⟩:=of_not_not fun h=>one_ne_zero ((if_neg h).symm.trans K)
  --> w0 : 0 < w;  A : (∑ a ∈ range 6, if a = s ∨ d < ds a x y z then 0 else 1) = 0
  --> B : s = NC ∧ 0 ≤ low x y z d w f g h s ∨ s < 6 ∧ (d < ds s x y z ∨ 0 ≤ cusp s x y z d) ∧ 0 ≤ low x y z d w f g h s + cusp s x y z d / if cusp s x y z d < 0 then ds s x y z - d else ds s x y z + d
  have D (a):‖(p-RR a)-(!₂[x,y,z]-RR a)‖≤d := by simpa using hp
  have r (a):ds a x y z-d≤‖p-RR a‖∧‖p-RR a‖≤ds a x y z+d := by
    have:=abs_le.1 ((abs_norm_sub_norm_le _ _).trans (D a))
    --> this : -d ≤ ‖p - RR a‖ - ‖!₂[x, y, z] - RR a‖ ∧ ‖p - RR a‖ - ‖!₂[x, y, z] - RR a‖ ≤ d
    rw [ds_eq];/-> ⊢ ‖!₂[x, y, z] - RR a‖ - d ≤ ‖p - RR a‖ ∧ ‖p - RR a‖ ≤ ‖!₂[x, y, z] - RR a‖ + d -/ constructor <;> linarith [this.1,this.2]
  refine ⟨w,w0,!₂[f,g,h],?_⟩
  --> ⊢ 0 ≤ SS p !₂[f, g, h] (UU w p - par 0 - VV p)
  let N:=∑ a∈range NC,∑ j∈range (mm a),rh a j ‖p-RR a‖*((if a=s then zz a j else 0)-nZ s)
  have Z0 (h:¬s<6):nZ s=0 := by simp [nZ,h,show s≠0 by omega,show s≠1 by omega]
  have v:VV p≤(∑ a∈range 6,if a=s then 0 else nZ a/(ds a x y z-d))+nZ s/‖p-RR s‖ := by
    have:nZ s/‖p-RR s‖=∑ a∈range 6,if a=s then nZ a/‖p-RR a‖ else 0 := by
      by_cases h:s<6 <;> simp [h,Z0]
    rw [V6 H,this,←sum_add_distrib]
    --> ⊢ ∑ a ∈ range 6, nZ a / ‖p - RR a‖ ≤ ∑ x_1 ∈ range 6, ((if x_1 = s then 0 else nZ x_1 / (ds x_1 x y z - d)) + if x_1 = s then nZ x_1 / ‖p - RR x_1‖ else 0)
    refine sum_le_sum fun a ha=>?_
    --> a : ℕ;  ha : a ∈ range 6
    --> ⊢ nZ a / ‖p - RR a‖ ≤ (if a = s then 0 else nZ a / (ds a x y z - d)) + if a = s then nZ a / ‖p - RR a‖ else 0
    have b:=sum_eq_zero_iff.1 A a ha
    --> b : (if a = s ∨ d < ds a x y z then 0 else 1) = 0
    split_ifs with e
    --> e : a = s  ⊢ nZ a / ‖p - RR a‖ ≤ 0 + nZ a / ‖p - RR a‖
    · simp
    --> e : ¬a = s  ⊢ nZ a / ‖p - RR a‖ ≤ nZ a / (ds a x y z - d) + 0
    · have:d<ds a x y z := by simpa [e] using b
      rw [add_zero];/-> ⊢ nZ a / ‖p - RR a‖ ≤ nZ a / (ds a x y z - d) -/ exact div_le_div_of_nonneg_left (Zp a) (by linarith) (r a).1
  have u:∑ a∈range NC,qq a*(Numerics.erf (1/√(w+vv a)*(ds a x y z+d))/(ds a x y z+d))-1/√(2*Real.pi*w)≤UU w p := by
    refine sub_le_sub_right (sum_le_sum fun a ha=>mul_le_mul_of_nonneg_left ?_ (H.2.1 a (mem_range.1 ha)).1) _
    --> a : ℕ;  ha : a ∈ range NC
    --> ⊢ erf (1 / √(w + vv a) * (ds a x y z + d)) / (ds a x y z + d) ≤ softCoulomb (1 / √(w + vv a)) ‖p - RR a‖
    rw [←softCoulomb_eq_erf _ (by rw [ds_eq];/-> ⊢ ‖!₂[x, y, z] - RR a‖ + d ≠ 0 -/ positivity)]
    --> ⊢ softCoulomb (1 / √(w + vv a)) (ds a x y z + d) ≤ softCoulomb (1 / √(w + vv a)) ‖p - RR a‖
    exact sa (by positivity) (norm_nonneg _) (r a).2
  have M:low x y z d w f g h s≤SS p !₂[f,g,h] (UU w p-par 0-VV p)-N/‖p-RR s‖ := by
    simp only [SS,N,sum_div,←sum_sub_distrib,mul_div_assoc,←mul_sub]
    --> ⊢ low x y z d w f g h s ≤ ∑ x ∈ range NC, ∑ x_1 ∈ range (mm x), rh x x_1 ‖p - RR x‖ * (gg x x_1 - zz x x_1 ^ 2 / 2 + zz x x_1 / ‖p - RR x‖ - ‖zz x x_1 • dir (p - RR x) - !₂[f, g, h]‖ ^ 2 / 2 + (UU w p - par 0 - VV p) - ((if x = s then zz x x_1 else 0) - nZ s) / ‖p - RR s‖)
    refine sum_le_sum fun a _=>sum_le_sum fun j _=>ml_le (r a) ?_
    --> a : ℕ;  x✝¹ : a ∈ range NC;  j : ℕ;  x✝ : j ∈ range (mm a)  ⊢ (long)
    have e:‖dir (p-RR a)-dir (!₂[x,y,z]-RR a)‖≤ if d<ds a x y z-d then d/(ds a x y z-d) else 2 := by
      split_ifs with k
      --> k : d < ds a x y z - d  ⊢ ‖dir (p - RR a) - dir (!₂[x, y, z] - RR a)‖ ≤ d / (ds a x y z - d)
      · exact dir_d (d0.trans k) (r a).1 (by rw [ds_eq];linarith) (D a)
      --> k : ¬d < ds a x y z - d  ⊢ ‖dir (p - RR a) - dir (!₂[x, y, z] - RR a)‖ ≤ 2
      · exact (norm_sub_le _ _).trans (by linarith [dir_le (p-RR a),dir_le (!₂[x,y,z]-RR a)])
    have t:=norm_sub_le_norm_sub_add_norm_sub (zz a j•dir (p-RR a)) (zz a j•dir (!₂[x,y,z]-RR a)) !₂[f,g,h]
    --> t : ‖zz a j • dir (p - RR a) - !₂[f, g, h]‖ ≤ ‖zz a j • dir (p - RR a) - zz a j • dir (!₂[x, y, z] - RR a)‖ + ‖zz a j • dir (!₂[x, y, z] - RR a) - !₂[f, g, h]‖
    --> ⊢ (long)
    have n:‖zz a j•dir (!₂[x,y,z]-RR a)-!₂[f,g,h]‖=nr (zz a j*((x-cX a 0)/ds a x y z)-f) (zz a j*((y-cX a 1)/ds a x y z)-g) (zz a j*((z-cX a 2)/ds a x y z)-h) := by
      rw [dir,←ds_eq,nr_eq];simp only [div_eq_inv_mul];/-> ⊢ nr ((zz a j • (ds a x y z)⁻¹ • (!₂[x, y, z] - RR a) - !₂[f, g, h]).ofLp 0) ((zz a j • (ds a x y z)⁻¹ • (!₂[x, y, z] - RR a) - !₂[f, g, h]).ofLp 1) ((zz a j • (ds a x y z)⁻¹ • (!₂[x, y, z] - RR a) - !₂[f, g, h]).ofLp 2) = nr (zz a j * ((ds a x y z)⁻¹ * (x - cX a 0)) - f) (zz a j * ((ds a x y z)⁻¹ * (y - cX a 1)) - g) (zz a j * ((ds a x y z)⁻¹ * (z - cX a 2)) - h) -/ rfl
    rw [←smul_sub,norm_smul,Real.norm_of_nonneg (zp a j),n] at t
    --> t : … ≤ zz a j * ‖dir (p - RR a) - dir (!₂[x, y, z] - RR a)‖ + nr (zz a j * ((x - cX a 0) / ds a x y z) - f) (zz a j * ((y - cX a 1) / ds a x y z) - g) (zz a j * ((z - cX a 2) / ds a x y z) - h)
    --> ⊢ (long)
    have t:=pow_le_pow_left₀ (norm_nonneg _) (t.trans (add_le_add (mul_le_mul_of_nonneg_left e (zp a j)) le_rfl)) 2
    --> t : … ^ 2 ≤ ((zz a j * if d < ds a x y z - d then d / (ds a x y z - d) else 2) + …) ^ 2  ⊢ (long)
    have b:(if a=s then 0 else zz a j/(ds a x y z+d))≤zz a j/‖p-RR a‖-(if a=s then zz a j else 0)/‖p-RR s‖ := by
      split_ifs with k
      --> k : a = s  ⊢ 0 ≤ zz a j / ‖p - RR a‖ - zz a j / ‖p - RR s‖
      · simp [k]
      --> k : ¬a = s  ⊢ zz a j / (ds a x y z + d) ≤ zz a j / ‖p - RR a‖ - 0 / ‖p - RR s‖
      · simpa using div_le_div_of_nonneg_left (zp a j) (p0 a ‹_›) (r a).2
    linear_combination u+v+b+t/2
  rcases B with ⟨e,b⟩|⟨e,c,b⟩
  --> e : s = NC;  b : 0 ≤ low x y z d w f g h s
  · have:N=0 := sum_eq_zero fun a ha=>by
      --> a : ℕ;  ha : a ∈ range NC
      --> ⊢ ∑ j ∈ range (mm a), rh a j ‖p - RR a‖ * ((if a = s then zz a j else 0) - nZ s) = 0
      have:=H.1.1
      --> this : 6 ≤ NC
      have:=mem_range.1 ha
      --> this : a < NC
      simp [Z0 (by omega),show a≠s by omega]
    rw [this,zero_div] at M;/-> M : low x y z d w f g h s ≤ SS p !₂[f, g, h] (UU w p - par 0 - VV p) - 0 -/ linarith
  --> e : s < 6;  c : d < ds s x y z ∨ 0 ≤ cusp s x y z d
  --> b : 0 ≤ low x y z d w f g h s + cusp s x y z d / if cusp s x y z d < 0 then ds s x y z - d else ds s x y z + d
  · have n:cusp s x y z d≤N := sum_le_sum fun a _=>sum_le_sum fun j _=>ml_le (r a) le_rfl
    have ps:=p0 s (mem_range.2 (e.trans_le H.1.1))
    --> ps : 0 < ‖p - RR s‖
    have n:=div_le_div_of_nonneg_right n ps.le
    --> n : cusp s x y z d / ‖p - RR s‖ ≤ N / ‖p - RR s‖
    split_ifs at b with k
    --> k : cusp s x y z d < 0;  b : 0 ≤ low x y z d w f g h s + cusp s x y z d / (ds s x y z - d)
    · have:=div_le_div_of_nonneg_left (neg_nonneg.2 k.le) (sub_pos.2 (c.resolve_right k.not_ge)) (r s).1
      --> this : -cusp s x y z d / ‖p - RR s‖ ≤ -cusp s x y z d / (ds s x y z - d)
      linear_combination this+n+M+b
    --> k : ¬cusp s x y z d < 0;  b : 0 ≤ low x y z d w f g h s + cusp s x y z d / (ds s x y z + d)
    · linarith [div_le_div_of_nonneg_left (not_lt.1 k) ps (r s).2]
def In (x h t:ℝ) := x≤t∧t≤x+h
lemma half {x h t} (a:In x h t):∃ i∈range 2,In (x+(i:ℝ)*(h/2)) (h/2) t := by
  by_cases b:t≤x+h/2
  --> b : t ≤ x + h / 2
  · exact ⟨0,by simp,by simpa using a.1,by simpa using b⟩
  --> b : ¬t ≤ x + h / 2
  · refine ⟨1,by simp,?_,?_⟩ <;> push_cast <;> linarith [a.2]
lemma cell_ok (H:L.Facts) {x y z h} {p:Space} (o:0<h) (a:In x h (p 0)) (b:In y h (p 1)) (c:In z h (p 2)) (K:cell (x+h/2) (y+h/2) (z+h/2) (0.8661*h)=0):Ok p := by
  unfold cell at K
  refine chk_ok H K (by positivity) (le_of_sq_le_sq ?_ (by positivity))
  --> ⊢ ‖p - !₂[x + h / 2, y + h / 2, z + h / 2]‖ ^ 2 ≤ (0.8661 * h) ^ 2
  have q {x t} (a:In x h t):(t-(x+h/2))^2≤h^2/4 := by nlinarith [a.1,a.2]
  rw [ns];simp [Fin.sum_univ_three];/-> ⊢ (p.ofLp 0 - (x + h / 2)) ^ 2 + (p.ofLp 1 - (y + h / 2)) ^ 2 + (p.ofLp 2 - (z + h / 2)) ^ 2 ≤ (0.8661 * h) ^ 2 -/ nlinarith [q a,q b,q c,sq_nonneg h]
lemma tree_ok (H:L.Facts) {p:Space} (n):∀ {x y z h},0<h→In x h (p 0)→In y h (p 1)→In z h (p 2)→tree n x y z h=0→Ok p := by
  induction n with
  --> ⊢ ∀ {x y z h : ℝ}, 0 < h → In x h (p.ofLp 0) → In y h (p.ofLp 1) → In z h (p.ofLp 2) → tree 0 x y z h = 0 → Ok p
  | zero=>intro x y z h o a b c K;rw [tree] at K;/-> x y z h : ℝ;  o : 0 < h;  a : In x h (p.ofLp 0);  b : In y h (p.ofLp 1);  c : In z h (p.ofLp 2);  K : (if 0 = 0 then 1 else if cell (x + h / 2) (y + h / 2) (z + h / 2) (0.8661 * h) = 0 then 0 else ∑ i ∈ range 2, ∑ j ∈ range 2, ∑ k ∈ range 2, tree (0 - 1) (x + ↑i * (h / 2)) (y + ↑j * (h / 2)) (z + ↑k * (h / 2)) (h / 2)) = 0 -/ simp at K
  | succ n ih=>
    --> ih : ∀ {x y z h : ℝ}, 0 < h → In x h (p.ofLp 0) → In y h (p.ofLp 1) → In z h (p.ofLp 2) → tree n x y z h = 0 → Ok p
    --> ⊢ ∀ {x y z h : ℝ}, 0 < h → In x h (p.ofLp 0) → In y h (p.ofLp 1) → In z h (p.ofLp 2) → tree (n + 1) x y z h = 0 → Ok p
    intro x y z h o a b c K
    --> x y z h : ℝ;  o : 0 < h;  a : In x h (p.ofLp 0);  b : In y h (p.ofLp 1);  c : In z h (p.ofLp 2)
    --> K : tree (n + 1) x y z h = 0
    rw [tree] at K;simp only [Nat.add_one_ne_zero,↓reduceIte,↓reduceDIte] at K
    --> K : (if cell (x + h / 2) (y + h / 2) (z + h / 2) (0.8661 * h) = 0 then 0 else ∑ i ∈ range 2, ∑ j ∈ range 2, ∑ k ∈ range 2, tree (n + 1 - 1) (x + ↑i * (h / 2)) (y + ↑j * (h / 2)) (z + ↑k * (h / 2)) (h / 2)) = 0
    split_ifs at K with e
    --> e : cell (x + h / 2) (y + h / 2) (z + h / 2) (0.8661 * h) = 0;  K : 0 = 0
    · exact cell_ok H o a b c e
    --> e : ¬cell (x + h / 2) (y + h / 2) (z + h / 2) (0.8661 * h) = 0
    --> K : ∑ i ∈ range 2, ∑ j ∈ range 2, ∑ k ∈ range 2, tree (n + 1 - 1) (x + ↑i * (h / 2)) (y + ↑j * (h / 2)) (z + ↑k * (h / 2)) (h / 2) = 0
    obtain ⟨⟨i,I,a⟩,⟨j,J,b⟩,k,L,c⟩:=half a,half b,half c
    --> i : ℕ;  I : i ∈ range 2;  a : In (x + ↑i * (h / 2)) (h / 2) (p.ofLp 0);  j : ℕ;  J : j ∈ range 2
    --> b : In (y + ↑j * (h / 2)) (h / 2) (p.ofLp 1);  k : ℕ;  L : k ∈ range 2
    --> c : In (z + ↑k * (h / 2)) (h / 2) (p.ofLp 2)
    exact ih (half_pos o) a b c (sum_eq_zero_iff.1 (sum_eq_zero_iff.1 (sum_eq_zero_iff.1 K i I) j J) k L)
lemma top_ok (H:L.Facts) {p:Space} (n):∀ {m x y z h},0<h→In x h (p 0)→In y h (p 1)→In z h (p 2)→(∀ t<8,top n t m x y z h=0)→Ok p := by
  induction n with
  | zero=>
    --> ⊢ ∀ {m : ℕ} {x y z h : ℝ}, 0 < h → In x h (p.ofLp 0) → In y h (p.ofLp 1) → In z h (p.ofLp 2) → (∀ t < 8, top 0 t m x y z h = 0) → Ok p
    intro m x y z h o a b c K
    --> m : ℕ;  x y z h : ℝ;  o : 0 < h;  a : In x h (p.ofLp 0);  b : In y h (p.ofLp 1)
    --> c : In z h (p.ofLp 2);  K : ∀ t < 8, top 0 t m x y z h = 0
    have K:=K (m%8) (by omega)
    --> K : top 0 (m % 8) m x y z h = 0
    rw [top] at K;/-> K : (if 0 = 0 then if m % 8 = m % 8 then tree 13 x y z h else 0 else if cell (x + h / 2) (y + h / 2) (z + h / 2) (0.8661 * h) = 0 then 0 else ∑ i ∈ range 2, ∑ j ∈ range 2, ∑ k ∈ range 2, top (0 - 1) (m % 8) (m + i + 2 * j + 4 * k) (x + ↑i * (h / 2)) (y + ↑j * (h / 2)) (z + ↑k * (h / 2)) (h / 2)) = 0 -/ exact tree_ok H 13 o a b c (by simpa using K)
  | succ n ih=>
    --> ih : ∀ {m : ℕ} {x y z h : ℝ}, 0 < h → In x h (p.ofLp 0) → In y h (p.ofLp 1) → In z h (p.ofLp 2) → (∀ t < 8, top n t m x y z h = 0) → Ok p
    --> ⊢ ∀ {m : ℕ} {x y z h : ℝ}, 0 < h → In x h (p.ofLp 0) → In y h (p.ofLp 1) → In z h (p.ofLp 2) → (∀ t < 8, top (n + 1) t m x y z h = 0) → Ok p
    intro m x y z h o a b c K
    --> m : ℕ;  x y z h : ℝ;  o : 0 < h;  a : In x h (p.ofLp 0);  b : In y h (p.ofLp 1)
    --> c : In z h (p.ofLp 2);  K : ∀ t < 8, top (n + 1) t m x y z h = 0
    by_cases e:cell (x+h/2) (y+h/2) (z+h/2) (0.8661*h)=0
    --> e : cell (x + h / 2) (y + h / 2) (z + h / 2) (0.8661 * h) = 0
    · exact cell_ok H o a b c e
    --> e : ¬cell (x + h / 2) (y + h / 2) (z + h / 2) (0.8661 * h) = 0
    obtain ⟨⟨i,I,a⟩,⟨j,J,b⟩,k,L,c⟩:=half a,half b,half c
    --> i : ℕ;  I : i ∈ range 2;  a : In (x + ↑i * (h / 2)) (h / 2) (p.ofLp 0);  j : ℕ;  J : j ∈ range 2
    --> b : In (y + ↑j * (h / 2)) (h / 2) (p.ofLp 1);  k : ℕ;  L : k ∈ range 2
    --> c : In (z + ↑k * (h / 2)) (h / 2) (p.ofLp 2)
    refine ih (m:=m+i+2*j+4*k) (half_pos o) a b c fun t ht=>?_
    --> t : ℕ;  ht : t < 8
    --> ⊢ top n t (m + i + 2 * j + 4 * k) (x + ↑i * (h / 2)) (y + ↑j * (h / 2)) (z + ↑k * (h / 2)) (h / 2) = 0
    have K:=K t ht
    --> K : top (n + 1) t m x y z h = 0
    rw [top] at K;simp only [Nat.add_one_ne_zero,e,↓reduceIte,↓reduceDIte] at K
    --> K : ∑ i ∈ range 2, ∑ j ∈ range 2, ∑ k ∈ range 2, top (n + 1 - 1) t (m + i + 2 * j + 4 * k) (x + ↑i * (h / 2)) (y + ↑j * (h / 2)) (z + ↑k * (h / 2)) (h / 2) = 0
    exact sum_eq_zero_iff.1 (sum_eq_zero_iff.1 (sum_eq_zero_iff.1 K i I) j J) k L
def fl (t:ℕ) (p:Space):Space := .toLp 2 fun k=>if k.val=t then -p k else p k
lemma fl_ok (H:L.Facts) (t) (ht:t<2) {p} (K:Ok (fl t p)):Ok p := by
  have n (p):‖fl t p‖=‖p‖ := by simp [EuclideanSpace.norm_eq,fl]
  have s (p q):fl t p-fl t q=fl t (p-q) := by ext k;simp only [fl,PiLp.sub_apply];/-> k : Fin 3  ⊢ ((if ↑k = t then -p.ofLp k else p.ofLp k) - if ↑k = t then -q.ofLp k else q.ofLp k) = if ↑k = t then -(p.ofLp k - q.ofLp k) else p.ofLp k - q.ofLp k -/ split_ifs <;> ring
  have m (c:ℝ) (p):c•fl t p=fl t (c•p) := by ext k;/-> k : Fin 3  ⊢ (c • fl t p).ofLp k = (fl t (c • p)).ofLp k -/ simp [fl]
  have h (a) (ha:a∈range NC):=H.2.2.2.1 t ht a (mem_range.1 ha)
  --> h : ∀ a ∈ range NC, pm t a < NC ∧ pm t (pm t a) = a ∧ mm (pm t a) = mm a ∧ qq (pm t a) = qq a ∧ vv (pm t a) = vv a ∧ nZ (pm t a) = nZ a ∧ (∀ k < 3, gX (pm t a) k = if k = t then -gX a k else gX a k) ∧ ∀ j < mm a, cc (pm t a) j = cc a j ∧ zz (pm t a) j = zz a j ∧ gg (pm t a) j = gg a j
  choose h1 h2 h3 h4 h5 h6 h7 h8 using h
  --> h1 : ∀ a ∈ range NC, pm t a < NC;  h2 : ∀ a ∈ range NC, pm t (pm t a) = a
  --> h3 : ∀ a ∈ range NC, mm (pm t a) = mm a;  h4 : ∀ a ∈ range NC, qq (pm t a) = qq a
  --> h5 : ∀ a ∈ range NC, vv (pm t a) = vv a;  h6 : ∀ a ∈ range NC, nZ (pm t a) = nZ a
  --> h7 : ∀ a ∈ range NC, ∀ k < 3, gX (pm t a) k = if k = t then -gX a k else gX a k
  --> h8 : ∀ a ∈ range NC, ∀ j < mm a, cc (pm t a) j = cc a j ∧ zz (pm t a) j = zz a j ∧ gg (pm t a) j = gg a j
  have M (a ha):=mem_range.2 (h1 a ha)
  --> M : ∀ a ∈ range NC, pm t a ∈ range NC
  have r (a) (ha:a∈range NC):RR (pm t a)=fl t (RR a) := by
    ext k;/-> k : Fin 3  ⊢ (RR (pm t a)).ofLp k = (fl t (RR a)).ofLp k -/ fin_cases k <;> simp [RR,fl,cX,h7 a ha,ite_div,neg_div]
  have S (f g:ℕ→ℝ) (e:∀ a∈range NC,f a=g (pm t a)):∑ a∈range NC,f a=∑ a∈range NC,g a := sum_nbij' (pm t) (pm t) M M h2 h2 e
  intro p0
  --> p0 : ∀ a ∈ range NC, 0 < ‖p - RR a‖  ⊢ Good p
  obtain ⟨w,o,F,K⟩:=K fun a ha=>by rw [←h2 a ha,r _ (M a ha),s,n];/-> a : ℕ;  ha : a ∈ range NC  ⊢ 0 < ‖p - RR (pm t a)‖ -/ exact p0 _ (M a ha)
  --> w : ℝ;  o : w > 0;  F : Space;  K : 0 ≤ SS (fl t p) F (UU w (fl t p) - par 0 - VV (fl t p))
  obtain ⟨G,rfl⟩:∃ G,F=fl t G := ⟨fl t F,by ext k;simp only [fl];/-> k : Fin 3  ⊢ F.ofLp k = if ↑k = t then -if ↑k = t then -F.ofLp k else F.ofLp k else if ↑k = t then -F.ofLp k else F.ofLp k -/ split_ifs <;> simp⟩
  have u:UU w p=UU w (fl t p) := congrArg (·-_) (S _ _ fun a ha=>by rw [r a ha,s,n,h4 a ha,h5 a ha])
  have v:VV p=VV (fl t p) := S _ _ fun a ha=>by rw [r a ha,s,n,h6 a ha]
  refine ⟨w,o,G,K.trans_eq (S _ _ fun a ha=>?_).symm⟩
  --> a : ℕ;  ha : a ∈ range NC
  --> ⊢ ∑ j ∈ range (mm a), rh a j ‖p - RR a‖ * (gg a j - zz a j ^ 2 / 2 + zz a j / ‖p - RR a‖ - ‖zz a j • dir (p - RR a) - G‖ ^ 2 / 2 + (UU w p - par 0 - VV p)) = ∑ j ∈ range (mm (pm t a)), rh (pm t a) j ‖fl t p - RR (pm t a)‖ * (gg (pm t a) j - zz (pm t a) j ^ 2 / 2 + zz (pm t a) j / ‖fl t p - RR (pm t a)‖ - ‖zz (pm t a) j • dir (fl t p - RR (pm t a)) - fl t G‖ ^ 2 / 2 + (UU w (fl t p) - par 0 - VV (fl t p)))
  rw [h3 a ha];refine sum_congr rfl fun j hj=>?_
  --> j : ℕ;  hj : j ∈ range (mm a)
  --> ⊢ rh a j ‖p - RR a‖ * (gg a j - zz a j ^ 2 / 2 + zz a j / ‖p - RR a‖ - ‖zz a j • dir (p - RR a) - G‖ ^ 2 / 2 + (UU w p - par 0 - VV p)) = rh (pm t a) j ‖fl t p - RR (pm t a)‖ * (gg (pm t a) j - zz (pm t a) j ^ 2 / 2 + zz (pm t a) j / ‖fl t p - RR (pm t a)‖ - ‖zz (pm t a) j • dir (fl t p - RR (pm t a)) - fl t G‖ ^ 2 / 2 + (UU w (fl t p) - par 0 - VV (fl t p)))
  simp only [rh,h8 a ha j (mem_range.1 hj),r a ha,dir,s,n,m,u,v]
lemma all_ok (H:L.Facts) (p):Ok p := by
  wlog a:0≤p 0 generalizing p
  --> this : ∀ (p : Space), 0 ≤ p.ofLp 0 → Ok p;  a : ¬0 ≤ p.ofLp 0
  · exact fl_ok H 0 (by omega) (this _ (by simp [fl];/-> ⊢ p.ofLp 0 ≤ 0 -/ linarith))
  --> a : 0 ≤ p.ofLp 0
  wlog b:0≤p 1 generalizing p
  --> this : ∀ (p : Space), 0 ≤ p.ofLp 0 → 0 ≤ p.ofLp 1 → Ok p;  b : ¬0 ≤ p.ofLp 1
  · exact fl_ok H 1 (by omega) (this _ (by simpa [fl] using a) (by simp [fl];/-> ⊢ p.ofLp 1 ≤ 0 -/ linarith))
  --> b : 0 ≤ p.ofLp 1
  obtain ⟨⟨n,m,z,mu⟩,-,-,-,d,e,f,T,-⟩:=id H
  --> n : 6 ≤ NC;  m : 0 < mm 0;  z : zz 0 0 = 0;  mu : par 0 ≤ -0.1;  d : ∀ a < NC, ds a 0 0 0 ≤ 24
  --> e : 1 / √(2 * Real.pi * 10000) + ∑ a ∈ range NC, nZ a / 1000 ≤ 5e-2
  --> f : ∑ a ∈ range NC, ∑ j ∈ range (mm a), rh a j 1000 * zz a j ^ 2 ≤ Real.exp (cc 0 0) * 5e-2
  --> T : ∀ t < 8, top 15 t 0 0 0 (-1024) 2048 = 0
  by_cases c:‖p‖≤1024
  --> c : ‖p‖ ≤ 1024
  · have q (k):=abs_le.1 ((PiLp.norm_apply_le p k).trans c)
    --> q : ∀ (k : Fin 3), -1024 ≤ p.ofLp k ∧ p.ofLp k ≤ 1024
    exact top_ok H 15 (by norm_num) ⟨a,by linarith [(q 0).2]⟩ ⟨b,by linarith [(q 1).2]⟩ ⟨(q 2).1,by linarith [(q 2).2]⟩ T
  --> c : ¬‖p‖ ≤ 1024
  have r (a) (ha:a∈range NC):1000≤‖p-RR a‖ := by
    have:‖RR a‖≤24 := by rw [nr_eq];/-> ⊢ nr ((RR a).ofLp 0) ((RR a).ofLp 1) ((RR a).ofLp 2) ≤ 24 -/ simpa [ds,nr,RR] using d a (mem_range.1 ha)
    linarith [norm_sub_norm_le p (RR a)]
  refine fun _=>⟨10000,by norm_num,0,?_⟩
  --> x✝ : ∀ a ∈ range NC, 0 < ‖p - RR a‖  ⊢ 0 ≤ SS p 0 (UU 10000 p - par 0 - VV p)
  have v:VV p≤∑ a∈range NC,nZ a/1000 := sum_le_sum fun a ha=>div_le_div_of_nonneg_left (Zp a) (by norm_num) (r a ha)
  have u:0-1/√(2*Real.pi*10000)≤UU 10000 p := sub_le_sub_right (sum_nonneg fun a ha=>mul_nonneg (H.2.1 a (mem_range.1 ha)).1 (softCoulomb_nonneg (by positivity) _)) _
  have C:0.05≤UU 10000 p-par 0-VV p := by linarith
  have l:Real.exp (cc 0 0)≤∑ a∈range NC,∑ j∈range (mm a),rh a j ‖p-RR a‖ := by
    rw [sum_sigma']
    --> ⊢ Real.exp (cc 0 0) ≤ ∑ x ∈ (range NC).sigma fun a => range (mm a), rh x.fst x.snd ‖p - RR x.fst‖
    refine le_trans ?_ (single_le_sum (a:=⟨0,0⟩) (fun _ _=>(rp ..).le) (by simp;/-> ⊢ 0 < NC ∧ 0 < mm 0 -/ omega))
    --> ⊢ Real.exp (cc 0 0) ≤ rh ⟨0, 0⟩.fst ⟨0, 0⟩.snd ‖p - RR ⟨0, 0⟩.fst‖
    simp [rh,z]
  have:(∑ a∈range NC,∑ j∈range (mm a),rh a j ‖p-RR a‖)*0.05-∑ a∈range NC,∑ j∈range (mm a),rh a j 1000*zz a j^2≤SS p 0 (UU 10000 p-par 0-VV p) := by
    simp only [sum_mul,←sum_sub_distrib]
    --> ⊢ ∑ x ∈ range NC, ∑ x_1 ∈ range (mm x), (rh x x_1 ‖p - RR x‖ * 5e-2 - rh x x_1 1000 * zz x x_1 ^ 2) ≤ SS p 0 (UU 10000 p - par 0 - VV p)
    refine sum_le_sum fun a ha=>sum_le_sum fun j hj=>?_
    --> a : ℕ;  ha : a ∈ range NC;  j : ℕ;  hj : j ∈ range (mm a)
    --> ⊢ rh a j ‖p - RR a‖ * 5e-2 - rh a j 1000 * zz a j ^ 2 ≤ rh a j ‖p - RR a‖ * (gg a j - zz a j ^ 2 / 2 + zz a j / ‖p - RR a‖ - ‖zz a j • dir (p - RR a) - 0‖ ^ 2 / 2 + (UU 10000 p - par 0 - VV p))
    have g:=((H.2.1 a (mem_range.1 ha)).2.2 j (mem_range.1 hj)).1
    --> g : 0 ≤ gg a j
    have k:‖zz a j•dir (p-RR a)-0‖^2≤zz a j^2 := by
      gcongr;rw [sub_zero,norm_smul,Real.norm_of_nonneg (zp a j)];/-> ⊢ zz a j * ‖dir (p - RR a)‖ ≤ zz a j -/ exact mul_le_of_le_one_right (zp a j) (dir_le _)
    refine le_trans (b:=rh a j ‖p-RR a‖*(0.05-zz a j^2)) ?_ (mul_le_mul_of_nonneg_left ?_ (rp ..).le)
    --> ⊢ rh a j ‖p - RR a‖ * 5e-2 - rh a j 1000 * zz a j ^ 2 ≤ rh a j ‖p - RR a‖ * (5e-2 - zz a j ^ 2)
    · linarith [mul_le_mul_of_nonneg_right (ra a j (r a ha)) (sq_nonneg (zz a j))]
    --> ⊢ 5e-2 - zz a j ^ 2 ≤ … + (UU 10000 p - par 0 - VV p)
    · linarith [div_nonneg (zp a j) (norm_nonneg (p-RR a))]
  linarith
end W
end
end

-- Module M
section
noncomputable section
namespace W
open QM Finset Numerics
lemma trace_le {a j} (hj:j∈range (mm a)) (hz:0<zz a j) (n) {χ:Space→ℝ}
 (h:∀ x,χ x^2≤rh a j ‖x-RR a‖/∑ k∈range (mm a),rh a k ‖x-RR a‖):∫ x,(ph (zz a j) (RR a) x*χ x)^2≤tr a j n := by
  have t:=ph_t hz.le 0
  --> t : Trial (ph (zz a j) 0)
  have P (r):0<∑ k∈range (mm a),rh a k r := sum_pos (fun _ _=>rp ..) ⟨j,hj⟩
  let q (x:Space):=rh a j ‖x‖/∑ k∈range (mm a),rh a k ‖x‖
  have q1 (x):q x≤1 := (div_le_one (P _)).2 (single_le_sum (f:=fun k=>rh a k ‖x‖) (fun _ _=>(rp ..).le) hj)
  have I:Integrable fun x=>ph (zz a j) 0 x^2 := by fun_prop
  have J:Integrable fun x=>ph (zz a j) 0 x^2*q x := I.mul_bdd (c:=1) (Measurable.aestronglyMeasurable (by unfold q rh;fun_prop)) (.of_forall fun x=>by rw [Real.norm_of_nonneg (div_pos (rp ..) (P _)).le];/-> x : Space  ⊢ rh a j ‖x‖ / ∑ k ∈ range (mm a), rh a k ‖x‖ ≤ 1 -/ exact q1 x)
  have A:=shells (f:=fun x=>ph (zz a j) 0 x^2-ph (zz a j) 0 x^2*q x) (I.sub J) (fun x=>sub_nonneg.2 (mul_le_of_le_one_right (sq_nonneg _) (q1 x))) (sl a j) (fun i x l u=>by
    --> i : ℕ;  x : Space;  l : ↑i / 10000 ≤ ‖x‖;  u : ‖x‖ ≤ (↑i + 1) / 10000
    --> ⊢ sl a j i ≤ ph (zz a j) 0 x ^ 2 - ph (zz a j) 0 x ^ 2 * q x
    rw [←mul_one_sub]
    --> ⊢ sl a j i ≤ ph (zz a j) 0 x ^ 2 * (1 - q x)
    refine mul_le_mul ?_ (max_le (sub_nonneg.2 (q1 x)) (sub_le_sub_left (div_le_div₀ (rp ..).le (ra a j l) (P _) (sum_le_sum fun k _=>ra a k u)) _)) (le_max_left ..) (sq_nonneg _)
    --> ⊢ (√(zz a j ^ 3 / Real.pi) * Real.exp (-zz a j * ((↑i + 1) / 10000))) ^ 2 ≤ ph (zz a j) 0 x ^ 2
    simp only [ph,sub_zero,neg_mul];gcongr) n
  --> A : ∑ i ∈ range n, sl a j i * ((((↑i + 1) / 10000) ^ 3 - (↑i / 10000) ^ 3) * (Real.pi * 4 / 3)) ≤ ∫ (x : Space), ph (zz a j) 0 x ^ 2 - ph (zz a j) 0 x ^ 2 * q x
  rw [integral_sub I J,ph_n hz] at A
  --> A : … ≤ 1 - ∫ (a_1 : Space), ph (zz a j) 0 a_1 ^ 2 * q a_1
  have B:∫ x,(ph (zz a j) (RR a) x*χ x)^2≤∫ x,ph (zz a j) 0 x^2*q x := by
    rw [←integral_add_right_eq_self _ (RR a)]
    --> ⊢ ∫ (x : Space), (ph (zz a j) (RR a) (x + RR a) * χ (x + RR a)) ^ 2 ∂volume ≤ …
    refine integral_mono_of_nonneg (.of_forall fun _=>sq_nonneg _) J (.of_forall fun x=>?_)
    --> x : Space
    --> ⊢ (fun x => (ph (zz a j) (RR a) (x + RR a) * χ (x + RR a)) ^ 2) x ≤ (fun x => ph (zz a j) 0 x ^ 2 * q x) x
    simpa only [ph,q,mul_pow,add_sub_cancel_right,sub_zero] using mul_le_mul_of_nonneg_left (h (x+RR a)) (sq_nonneg (ph (zz a j) 0 x))
  unfold tr;/-> ⊢ … ≤ 1 - ∑ i ∈ range n, sl a j i * ((((↑i + 1) / 10000) ^ 3 - (↑i / 10000) ^ 3) * (Real.pi * 4 / 3)) -/ linarith
lemma lower (H:L.Facts):EL≤quantity := by
  let s:=(range NC).sigma fun a=>range (mm a)
  let c (k:Σ _:ℕ,ℕ):=cc k.1 k.2
  let z (k:Σ _:ℕ,ℕ):=zz k.1 k.2
  let g (k:Σ _:ℕ,ℕ):=gg k.1 k.2
  let R (k:Σ _:ℕ,ℕ):=RR k.1
  obtain ⟨n,m,z0,-⟩:=H.1
  --> n : 6 ≤ NC;  m : 0 < mm 0;  z0 : zz 0 0 = 0
  have ho:⟨0,0⟩∈s := by simp [s];omega
  have hz (k):0≤z k := zp ..
  have hg (k) (h:k∈s):0≤g k∧g k≤3*z k^2/8 := (H.2.1 _ (mem_range.1 (mem_sigma.1 h).1)).2.2 _ (mem_range.1 (mem_sigma.1 h).2)
  have t:=ch_t s c z R hz ho z0
  --> t : ∀ (k : (_ : ℕ) × ℕ), Tempered (ch s c z R k)
  have w:=VM_w s c z g R t
  --> w : Weight (VM s c z g R)
  have T:∑ k∈s,g k*(∫ x,(ph (z k) (R k) x*ch s c z R k x)^2)≤TR := by
    rw [TR,sum_sigma'];refine sum_le_sum fun k hk=>?_
    --> k : (_ : ℕ) × ℕ;  hk : k ∈ s
    --> ⊢ g k * ∫ (x : Space), (ph (z k) (R k) x * ch s c z R k x) ^ 2 ≤ gg k.fst k.snd * tr k.fst k.snd 80000
    obtain ⟨a,b⟩:=hg k hk
    --> a : 0 ≤ g k;  b : g k ≤ 3 * z k ^ 2 / 8
    change _≤g k*_
    --> ⊢ g k * ∫ (x : Space), (ph (z k) (R k) x * ch s c z R k x) ^ 2 ≤ g k * tr k.fst k.snd 80000
    rcases (hz k).eq_or_lt with e|e
    --> e : 0 = z k
    · rw [←e] at b;/-> b : g k ≤ 3 * 0 ^ 2 / 8 -/ rw [show g k=0 by linarith,zero_mul,zero_mul]
    --> e : 0 < z k
    refine mul_le_mul_of_nonneg_left (trace_le (mem_sigma.1 hk).2 e _ fun x=>?_) a
    --> x : Space
    --> ⊢ ch s c z R k x ^ 2 ≤ rh k.fst k.snd ‖x - RR k.fst‖ / ∑ k_1 ∈ range (mm k.fst), rh k.fst k_1 ‖x - RR k.fst‖
    rw [ch_sq,PP,sum_sigma]
    --> ⊢ rho (c k) (z k) ‖x - R k‖ / ∑ a ∈ range NC, ∑ s ∈ range (mm a), rho (c ⟨a, s⟩) (z ⟨a, s⟩) ‖x - R ⟨a, s⟩‖ ≤ …
    exact div_le_div_of_nonneg_left (rp ..).le (sum_pos (fun _ _=>rp ..) ⟨_,(mem_sigma.1 hk).2⟩) (single_le_sum (f:=fun a=>∑ j∈range (mm a),rh a j ‖x-RR a‖) (fun _ _=>sum_nonneg fun _ _=>(rp ..).le) (mem_sigma.1 hk).1)
  have G:∀ᵐ x,∃ w>0,VM s c z g R x≤UU w x-par 0-VV x := by
    filter_upwards [ae_all_iff.2 fun a=>volume.ae_ne (RR a)] with x hx
    --> x : Space;  hx : ∀ (i : ℕ), x ≠ RR i
    obtain ⟨w,o,F,K⟩:=all_ok H x fun a _=>norm_pos_iff.2 (sub_ne_zero.2 (hx a))
    --> w : ℝ;  o : w > 0;  F : Space;  K : 0 ≤ SS x F (UU w x - par 0 - VV x)
    exact ⟨w,o,VM_le s c z g R ho x F _ (fun k _=>hx _) (by rw [sum_sigma];/-> ⊢ 0 ≤ ∑ a ∈ range NC, ∑ s ∈ range (mm a), rho (c ⟨a, s⟩) (z ⟨a, s⟩) ‖x - R ⟨a, s⟩‖ * (g ⟨a, s⟩ - z ⟨a, s⟩ ^ 2 / 2 + z ⟨a, s⟩ / ‖x - R ⟨a, s⟩‖ - ‖z ⟨a, s⟩ • dir (x - R ⟨a, s⟩) - F‖ ^ 2 / 2 + (UU w x - par 0 - VV x)) -/ exact K)⟩
  have reg:=regular_molecule 12 6 nuclei
  --> reg : Regular (molecule 12 6 nuclei)
  refine reg.le_groundEnergy_iff.2 fun ψ hψ P=>?_
  --> ψ : (Fin 12 → Space) → ℝ;  hψ : Test ψ;  P : (molecule 12 6 nuclei).Allowed ψ
  --> ⊢ EL * ∫ (x : Fin 12 → Space), ψ x ^ 2 ≤ (molecule 12 6 nuclei).energy ψ
  have F (i):=filling_squares (e:=0) (up:=6) i (by norm_num) P hψ w (t:=s) (w:=g) (fun k _=>((ph_t (hz k) (R k)).mul_tempered (t k)).rapid) (fun k h=>(hg k h).1) (fun u hu=>by rw [zero_mul];/-> i : ℕ;  u : Space → ℝ;  hu : Test u  ⊢ 0 ≤ form₁ (VM s c z g R) u u + ∑ a ∈ s, g a * (∫ (y : Space), ph (z a) (R a) y * ch s c z R a y * u y) ^ 2 -/ exact one s c z g R hz ho z0 hg hu.trial)
  --> F : ∀ (i : ℕ), (↑(spinCount 12 6 i) * 0 - ∑ a ∈ s, g a * ∫ (y : Space), (ph (z a) (R a) y * ch s c z R a y) ^ 2) * ∫ (x : Config 12), ψ x ^ 2 ≤ ∑ i with spin 6 i = i, ((∫ (x : Config 12), gradSqOf i ψ x) / 2 + ∫ (x : Config 12), VM s c z g R (x i) * ψ x ^ 2)
  have F:=add_spins (F 0) (F 1)
  --> F : ((↑(spinCount 12 6 0) * 0 - …) * ∫ (x : Config 12), ψ x ^ 2) + (↑(spinCount 12 6 1) * 0 - ∑ a ∈ s, g a * ∫ (y : Space), (ph (z a) (R a) y * ch s c z R a y) ^ 2) * ∫ (x : Config 12), ψ x ^ 2 ≤ ∑ i, …
  generalize VM s c z g R=V at *
  --> V : Space → ℝ;  w : Weight V;  G : ∀ᵐ (x : Space), ∃ w > 0, V x ≤ UU w x - par 0 - VV x
  --> F✝ : ∀ (i : ℕ), (↑(spinCount 12 6 i) * 0 - ∑ a ∈ s, g a * ∫ (y : Space), (ph (z a) (R a) y * ch s c z R a y) ^ 2) * ∫ (x : Config 12), ψ x ^ 2 ≤ ∑ i with spin 6 i = i, ((∫ (x : Config 12), gradSqOf i ψ x) / 2 + ∫ (x : Config 12), V (x i) * ψ x ^ 2)
  --> F : … ≤ ∑ i, (… + ∫ (x : Config 12), V (x i) * ψ x ^ 2)
  have Q:∀ᵐ x:Config 12,∑ i,V (x i)+(NR+12*par 0-JJ/2)≤(molecule 12 6 nuclei).potential x := by
    filter_upwards [ae_all_iff.2 fun i:Fin 12=>ae_particle G i,ae_distinct] with x a d
    --> x : Config 12;  a : ∀ (i : Fin 12), ∃ w > 0, V (x i) ≤ UU w (x i) - par 0 - VV (x i)
    --> d : ∀ (i j : Fin 12), i ≠ j → x i ≠ x j
    choose w o a using a
    --> w : Fin 12 → ℝ;  o : ∀ (i : Fin 12), w i > 0
    --> a : ∀ (i : Fin 12), V (x i) ≤ UU (w i) (x i) - par 0 - VV (x i)
    have O:=(onsager_clouds x o (range NC) qq RR fun a h=>(H.2.1 a (mem_range.1 h)).2.1).trans (sum_le_sum fun i _=>sum_le_sum fun j h=>softCoulomb_le _ (norm_pos_iff.2 (sub_ne_zero.2 (d i j (mem_Iio.1 h).ne'))))
    --> O : ∑ i, (∑ a ∈ range NC, qq a * softCoulomb (1 / √(w i + vv a)) ‖x i - RR a‖ - 1 / √(2 * Real.pi * w i)) - (∑ a ∈ range NC, ∑ b ∈ range NC, qq a * softCoulomb (1 / √(vv a + vv b)) ‖RR a - RR b‖ * qq b) / 2 ≤ ∑ i, ∑ i_1 < i, 1 / ‖x i - x i_1‖
    have j:∑ a∈range NC,∑ b∈range NC,qq a*softCoulomb (1/√(vv a+vv b)) ‖RR a-RR b‖*qq b=JJ := by
      simp [JJ,softCoulomb_eq_boys,ns,RR,Fin.sum_univ_three,sum_range_succ]
    have v (p):(nuclei.map fun n=>n.1/‖p-n.2‖).sum=VV p := by
      rw [V6 H,nuc,sum_nucleiOf];/-> ⊢ ∑ a ∈ range 6, (nZ a, !₂[nX a 0, nX a 1, nX a 2]).1 / ‖p - (nZ a, !₂[nX a 0, nX a 1, nX a 2]).2‖ = ∑ a ∈ range 6, nZ a / ‖p - RR a‖ -/ exact sum_congr rfl fun a h=>by rw [R6 H (mem_range.1 h)]
    have n:nuclearRepulsion nuclei=NR := by rw [nuc];/-> ⊢ nuclearRepulsion (nucleiOf 6 nZ nX) = NR -/ exact nuclearRepulsion_nucleiOf
    have a:=sum_le_sum (s:=univ) fun i _=>a i
    --> a : ∑ i, V (x i) ≤ ∑ i, (UU (w i) (x i) - par 0 - VV (x i))
    simp only [molecule,coulomb,v,n,j,UU,sum_sub_distrib,sum_const,card_univ,Fintype.card_fin,nsmul_eq_mul,Nat.cast_ofNat] at a O ⊢
    --> a : ∑ i, V (x i) ≤ ∑ x_1, ∑ a ∈ range NC, qq a * softCoulomb (1 / √(w x_1 + vv a)) ‖x x_1 - RR a‖ - ∑ x, 1 / √(2 * Real.pi * w x) - 12 * par 0 - ∑ x_1, VV (x x_1)
    --> O : ∑ x_1, ∑ a ∈ range NC, qq a * softCoulomb (1 / √(w x_1 + vv a)) ‖x x_1 - RR a‖ - ∑ x, 1 / √(2 * Real.pi * w x) - JJ / 2 ≤ ∑ i, ∑ i_1 < i, 1 / ‖x i - x i_1‖
    --> ⊢ ∑ i, V (x i) + (NR + 12 * par 0 - JJ / 2) ≤ ∑ x_1, ∑ j < x_1, 1 / ‖x x_1 - x j‖ - ∑ x_1, VV (x x_1) + NR
    linarith
  have tp:=hψ.trial
  --> tp : Trial ψ
  have wp:=reg.weight
  --> wp : Weight (molecule 12 6 nuclei).potential
  have I:∫ x,(∑ i,V (x i)*ψ x^2+(NR+12*par 0-JJ/2)*ψ x^2)≤∫ x,(molecule 12 6 nuclei).potential x*ψ x^2 := by
    apply integral_mono_ae (by fun_prop) (by fun_prop)
    --> ⊢ (fun x => …) ≤ᵐ[volume] fun x => …
    filter_upwards [Q] with x h
    --> x : Fin 12 → Space
    --> h : ∑ i, V (x i) + (NR + 12 * par 0 - JJ / 2) ≤ (molecule 12 6 nuclei).potential x
    --> ⊢ ∑ i, V (x i) * ψ x ^ 2 + (NR + 12 * par 0 - JJ / 2) * ψ x ^ 2 ≤ (molecule 12 6 nuclei).potential x * ψ x ^ 2
    rw [←sum_mul,←add_mul];/-> ⊢ (∑ i, V (x i) + (NR + 12 * par 0 - JJ / 2)) * ψ x ^ 2 ≤ (molecule 12 6 nuclei).potential x * ψ x ^ 2 -/ gcongr
  rw [integral_add (by fun_prop) (by fun_prop),integral_finsetSum _ (fun _ _=>by fun_prop),integral_const_mul] at I
  --> I : (∑ i, ∫ (a : Fin 12 → Space), V (a i) * ψ a ^ 2) + (NR + 12 * par 0 - JJ / 2) * ∫ (a : Fin 12 → Space), ψ a ^ 2 ≤ …
  rw [energy_eq wp tp,EL]
  --> ⊢ (NR + 12 * par 0 - 2 * TR - JJ / 2) * ∫ (x : Fin 12 → Space), ψ x ^ 2 ≤ ∑ i, (∫ (x : Config 12), gradSqOf i ψ x) / (2 * (molecule 12 6 nuclei).mass i) + ∫ (x : Fin 12 → Space), (molecule 12 6 nuclei).potential x * ψ x ^ 2
  simp only [show ∀ i,(molecule 12 6 nuclei).mass i=1 from fun _=>rfl,mul_one]
  --> ⊢ … ≤ ∑ x, (∫ (x_1 : Config 12), gradSqOf x ψ x_1) / 2 + …
  rw [sum_add_distrib] at F
  --> F : … ≤ ∑ x, (∫ (x_1 : Config 12), gradSqOf x ψ x_1) / 2 + ∑ x, ∫ (x_1 : Config 12), V (x_1 x) * ψ x_1 ^ 2
  have N:0≤∫ x,ψ x^2 := by positivity
  linarith [mul_le_mul_of_nonneg_right T N]
end W
end
end

-- Module N
def N.Facts : Prop :=
  (((-(35.526410 : ℝ)) ≤ (Numerics.«EL»)) ∧ ((Numerics.«EU») < (-(24.398105 : ℝ)))) ∧
  True
section

end

-- Module Main
theorem Facts.U (h : _root_.Facts) : U.Facts :=
  ⟨h.1, h.2.1, trivial⟩
theorem Facts.L (h : _root_.Facts) : L.Facts := …  -- left out, as it's much like another proof
theorem Facts.N (h : _root_.Facts) : N.Facts :=
  ⟨h.2.2.2.2.2.2.2.2.2.2.1, trivial⟩
section
theorem main : Facts → Claim (-35.526410) ∧ ¬Claim (-24.398105) := fun h => by
  --> ⊢ Claim (-35.526410) ∧ ¬Claim (-24.398105)
  have a:=W.lower h.L
  --> a : Numerics.EL ≤ quantity
  have b:=W.upper h.U
  --> b : quantity ≤ Numerics.EU
  obtain ⟨c,d⟩:=h.N.1
  --> c : -35.526410 ≤ Numerics.EL;  d : Numerics.EU < -24.398105
  unfold Claim
  --> ⊢ -35.526410 ≤ quantity ∧ ¬-24.398105 ≤ quantity
  exact ⟨by linarith,fun _=>by linarith⟩
end
```
